# 12 electrons in a trap: bounds proved in Lean

## Problem

I want rigorous lower and upper bounds on the lowest energy of an artificial atom, 12 electrons in a three-dimensional harmonic trap with no nucleus, in hartree. The trap is centred on the origin, and its frequencies along x, y and z are 0.023, 0.023 and 0.023 in atomic units. The electrons are nonrelativistic and repel by Coulomb's law. The energy is the lowest over all spin states.

## Result

The exact value is between 4.055526 and 4.107789. The bounds differ by 1.3% of the upper one.

## The claim in Lean 4

```lean
import Mathlib

open MeasureTheory

abbrev Space := EuclideanSpace ℝ (Fin 3)

/-- `N` quantum particles: their masses, their potential energy, and a condition on their wave function. -/
structure Particles (N : ℕ) where
  mass : Fin N → ℝ
  potential : (Fin N → Space) → ℝ
  Allowed : ((Fin N → Space) → ℝ) → Prop

def Particles.IsState {N : ℕ} (S : Particles N) (ψ : (Fin N → Space) → ℝ) : Prop :=
  ContDiff ℝ (⊤ : ℕ∞) ψ ∧ HasCompactSupport ψ ∧ S.Allowed ψ ∧ ∫ x, ψ x ^ 2 = 1

noncomputable def kinetic {N : ℕ} (mass : Fin N → ℝ) (ψ : (Fin N → Space) → ℝ)
    (x : Fin N → Space) : ℝ :=
  ∑ i, ∑ k, fderiv ℝ ψ x (Pi.single i (EuclideanSpace.single k 1)) ^ 2 / (2 * mass i)

noncomputable def Particles.energy {N : ℕ} (S : Particles N) (ψ : (Fin N → Space) → ℝ) : ℝ :=
  ∫ x, (kinetic S.mass ψ x + S.potential x * ψ x ^ 2)

noncomputable def Particles.groundEnergy {N : ℕ} (S : Particles N) : ℝ :=
  sInf (S.energy '' {ψ | S.IsState ψ})

/-- The Pauli principle for electrons, of which the first `up` have spin up and the rest spin down. -/
def Pauli {N : ℕ} (up : ℕ) (ψ : (Fin N → Space) → ℝ) : Prop :=
  ∀ i j : Fin N, i ≠ j → (i.val < up ↔ j.val < up) → ∀ x, ψ (x ∘ Equiv.swap i j) = -ψ x

/-- The Coulomb energy of electrons at `x`, among nuclei given as (charge, position). -/
noncomputable def coulomb {N : ℕ} (nuclei : List (ℝ × Space)) (x : Fin N → Space) : ℝ :=
  ∑ i, ((∑ j ∈ Finset.Iio i, 1 / ‖x i - x j‖) - (nuclei.map fun n => n.1 / ‖x i - n.2‖).sum)

/-- The Coulomb repulsion of the nuclei, with each pair counted once. -/
noncomputable def nuclearRepulsion : List (ℝ × Space) → ℝ
  | [] => 0
  | n :: rest => (rest.map fun m => n.1 * m.1 / ‖n.2 - m.2‖).sum + nuclearRepulsion rest

/-- `N` electrons, `up` of them with spin up, among fixed nuclei. -/
noncomputable def molecule (N up : ℕ) (nuclei : List (ℝ × Space)) : Particles N where
  mass _ := 1
  potential x := coulomb nuclei x + nuclearRepulsion nuclei
  Allowed := Pauli up

/-- The same particles, with a further condition on their wave function. -/
def Particles.restrict {N : ℕ} (S : Particles N) (P : ((Fin N → Space) → ℝ) → Prop) : Particles N :=
  { S with Allowed := fun ψ => S.Allowed ψ ∧ P ψ }

/-- The same particles, with `V` added to their potential energy. -/
def Particles.perturb {N : ℕ} (S : Particles N) (V : (Fin N → Space) → ℝ) : Particles N :=
  { S with potential := fun x => S.potential x + V x }

/-- The energy levels, by the min-max principle. They are counted from 0, with multiplicity. -/
noncomputable def Particles.level {N : ℕ} (S : Particles N) (k : ℕ) : ℝ :=
  sInf {E | ∃ ψ : Fin (k + 1) → (Fin N → Space) → ℝ, ∀ c : Fin (k + 1) → ℝ, ∑ a, c a ^ 2 = 1 →
    S.IsState (∑ a, c a • ψ a) ∧ S.energy (∑ a, c a • ψ a) ≤ E}

noncomputable def mean {N : ℕ} (f ψ : (Fin N → Space) → ℝ) : ℝ :=
  ∫ x, f x * ψ x ^ 2

/-- The value of `A` in the ground state, or its least value if there are several: the lower limit of
`A ψ` as the energy of `ψ` tends to the lowest. -/
noncomputable def Particles.groundValue {N : ℕ} (S : Particles N) (A : ((Fin N → Space) → ℝ) → ℝ) : ℝ :=
  sSup {a | ∃ ε > 0, ∀ ψ, S.IsState ψ → S.energy ψ ≤ S.groundEnergy + ε → a ≤ A ψ}

/-- The energy of electrons at `x` in a harmonic trap with frequencies `ω` along the three axes. -/
noncomputable def trap {N : ℕ} (ω : Fin 3 → ℝ) (x : Fin N → Space) : ℝ :=
  ∑ i, ∑ k, (ω k * x i k) ^ 2 / 2

noncomputable def quantity : ℝ :=
  ((molecule 12 6 []).perturb (trap ![0.023, 0.023, 0.023])).groundEnergy

def Claim (bound : ℝ) : Prop :=
  bound ≤ quantity
```

## Numerical facts

These assertions were checked in ball arithmetic. The proof assumes them, as the proposition `Facts` about exact real numbers, with their definitions in the namespace `Numerics`. A body of `...` stands for an array in the certificate.

```python
# Left out here: 71 repetitive lines, which define qm_gauss_derivative, qm_gauss_coefficient, qm_boys_down, qm_hermite_coulomb, qm_expansion, qm_product, qm_overlap, qm_slopes, qm_triple, qm_oscillator, qm_eliminate.

def rg(p: Real, n: Nat) -> Real:
    return sqrt(pi / p) / 2 if n == 0 else 1 / (2 * p) if n == 1 else (n - 1) / (2 * p) * rg(p, n - 2)
def gm(p: Real, n: Nat) -> Real:
    return 2 * rg(p, n) if n % 2 == 0 else 0
def cf(a: Real, t: Nat, u: Nat, j: Nat) -> Real:
    return sum((choose(t, i) * choose(u, k) * (0.5 ** i * (-0.5) ** k) * gm(2 * a, (t - i) + (u - k)) if i + k == j else 0) for i in range(t + 1) for k in range(u + 1))
def ex(t: Nat, k: Nat) -> Nat: ...
def ad(i: Nat, j: Nat) -> Nat: ...
assert all(ad(i, j) < 1771 and all(ex(ad(i, j), k) == ex(i, k) + ex(j, k) for k in range(3)) for i in range(286) for j in range(286))

def sh(p: Nat) -> Nat: ...
def an(p: Nat) -> Nat: ...
def ls(a: Nat) -> Nat: ...
def lo(i: Nat) -> Nat: ...
def nb(k: Nat) -> Nat: ...
def ps(k: Nat, a: Nat, b: Nat) -> Nat: ...
def pa(k: Nat, i: Nat) -> Nat: ...
def pb(k: Nat, i: Nat) -> Nat: ...
def mu(i: Nat, j: Nat, s: Nat) -> Nat: ...
def vM(k: Nat, M: Nat) -> Nat: ...
def vk(k: Nat, l: Nat, m: Nat) -> Nat: ...
def sg(k: Nat) -> Real: ...
def wi(i: Nat, j: Nat, k: Nat, s: Nat) -> Nat: ...
def wd(z: Nat, e: Nat) -> Real: ...
@table(121, 121, 42, 2)
def w2(i: Nat, j: Nat, k: Nat, s: Nat) -> Real:
    return sum(wd(wi(i, j, k, s), e) for e in range(3))
def ww(k: Nat, M: Nat, i: Nat, j: Nat) -> Real:
    return sum(w2(i, j, k, s) if mu(i, j, s) == M else 0 for s in range(2))
def TT(k: Nat, i: Nat, j: Nat, m: Nat, n: Nat) -> Real:
    return sum(w2(i, j, k, s) * w2(m, n, k, t) if mu(i, j, s) == mu(m, n, t) else 0 for s in range(2) for t in range(2))
def hit(i: Nat, j: Nat, m: Nat, n: Nat) -> Nat:
    return sum(1 if mu(i, j, s) == mu(m, n, t) else 0 for s in range(2) for t in range(2))
@table(90)
def fa(n: Nat) -> Real:
    return factorial(n)
def de(a: Nat, b: Nat, c: Nat) -> Real:
    return fa(a + b - c) * fa(a + c - b) * fa(b + c - a) / fa(a + b + c + 1)
def sixj(a: Nat, b: Nat, c: Nat, d: Nat, e: Nat, f: Nat) -> Real:
    z0 = max(max(a + b + c, a + e + f), max(d + b + f, d + e + c))
    z1 = min(a + b + d + e, min(a + c + d + f, b + c + e + f))
    def term(z: Nat) -> Real:
        return (-1.0) ** z * fa(z + 1) / (fa(z - a - b - c) * fa(z - a - e - f) * fa(z - d - b - f) * fa(z - d - e - c) * fa(a + b + d + e - z) * fa(a + c + d + f - z) * fa(b + c + e + f - z))
    return sqrt(de(a, b, c) * de(a, e, f) * de(d, b, f) * de(d, e, c)) * sum(term(z0 + y) for y in range(z1 + 1 - z0))
@table(11, 11, 11, 11, 42, 42)
def RC(a: Nat, b: Nat, c: Nat, d: Nat, J: Nat, k: Nat) -> Real:
    return 0 if vk(J, a, c) * vk(J, d, b) * vk(k, a, b) * vk(k, c, d) == 0 else (2 * (J % 21) + 1) * (-1.0) ** (b + d + k % 21) * sixj(a, b, k % 21, d, c, J % 21)
def kd(i: Nat, j: Nat) -> Real:
    return real(1) if i == j else real(0)
def cerr(i: Nat, j: Nat, m: Nat, n: Nat) -> Real:
    @table(42)
    def t(k: Nat) -> Real:
        return 0 if vk(k, lo(i), lo(j)) * vk(k, lo(m), lo(n)) == 0 else TT(k, i, j, m, n)
    return sum(0 if vk(J, lo(i), lo(m)) * vk(J, lo(n), lo(j)) == 0 else abs(TT(J, i, m, n, j) - sum(RC(lo(i), lo(j), lo(m), lo(n), J, k) * t(k) for k in range(42))) for J in range(42))
assert all(sh(p) < 36 and an(p) < 121 and lo(an(p)) == ls(sh(p)) for p in range(286))
assert all(mu(i, j, s) < 84 and mu(i, j, s) == mu(j, i, s) and all(w2(j, i, k, s) == sg(k) * w2(i, j, k, s) for k in range(42)) for i in range(121) for j in range(121) for s in range(2))
assert all(ps(k, sh(p), sh(q)) < nb(k) and ((pa(k, ps(k, sh(p), sh(q))) == sh(p) and pb(k, ps(k, sh(p), sh(q))) == sh(q)) or all(w2(an(p), an(q), k, s) == 0 for s in range(2))) for k in range(42) for p in range(286) for q in range(286))
assert all(sg(k) * sg(k) == 1 and nb(k) <= 700 and all(ps(k, pa(k, i), pb(k, i)) == i and pa(k, i) < 36 and pb(k, i) < 36 for i in range(nb(k))) for k in range(42))
assert all(hit(i, j, m, n) + hit(i, m, n, j) == 0 or cerr(i, j, m, n) <= 1e-25 for i in range(121) for j in range(121) for m in range(121) for n in range(121))
assert all(lo(i) != lo(m) or lo(j) != lo(n) or abs(sum(TT(k, i, j, m, n) for k in range(42)) - kd(i, m) * kd(j, n)) <= 1e-25 for i in range(121) for j in range(121) for m in range(121) for n in range(121))
assert all(kd(p, q) == kd(sh(p), sh(q)) * kd(an(p), an(q)) for p in range(286) for q in range(286))
assert all(vM(k, M) * vk(k, lo(i), lo(j)) != 0 or ww(k, M, i, j) == 0 for k in range(42) for M in range(84) for i in range(121) for j in range(121))
assert all(sum(abs(ww(k, M, i, j)) for k in range(42) for M in range(84)) <= 10 for i in range(121) for j in range(121))
assert all(all(ls(a) * ls(a) + m < 121 and lo(ls(a) * ls(a) + m) == ls(a) for m in range(2 * ls(a) + 1)) and all(sum(kd(sh(p), a) * kd(an(p), i) for p in range(286)) == sum(kd(ls(a) * ls(a) + m, i) for m in range(2 * ls(a) + 1)) for i in range(121)) for a in range(36))
def gram(l: Nat, e: Nat, k: Nat, M: Nat, J: Nat, N: Nat) -> Real:
    return sum(ww(k, M, l * l + m, e * e + n) * ww(J, N, l * l + m, e * e + n) for m in range(2 * l + 1) for n in range(2 * e + 1))
@table(42, 84, 11, 11)
def oe(k: Nat, M: Nat, l: Nat, e: Nat) -> Real:
    return 1 if vM(k, M) * vk(k, l, e) == 0 else sum(abs((0 if vM(J, N) * vk(J, l, e) == 0 else gram(l, e, k, M, J, N)) - kd(k, J) * kd(M, N)) for J in range(42) for N in range(84))
assert all(vM(k, M) == 0 or oe(k, M, ls(pa(k, i)), ls(pb(k, i))) <= 1e-25 for k in range(42) for M in range(84) for i in range(nb(k)))

def c0() -> Real: ...
def GG(i: Nat) -> Real: ...
def nz(p: Nat) -> Nat: ...
def pix(p: Nat, j: Nat) -> Nat: ...
def pcd(p: Nat, j: Nat, e: Nat) -> Real: ...
def cn(t: Nat) -> Nat: ...
def ci(t: Nat, j: Nat) -> Nat: ...
def cvd(t: Nat, j: Nat, e: Nat) -> Real: ...
def rdd(k: Nat, i: Nat, n: Nat, e: Nat) -> Real: ...
def ka(x: Nat) -> Nat: ...
def Ma(x: Nat) -> Nat: ...
def na(x: Nat) -> Nat: ...
def ai(k: Nat, n: Nat) -> Nat: ...
def sw(t: Nat) -> Real: ...
def tol(t: Nat) -> Real: ...
def nmx() -> Nat: ...
def ncell() -> Nat: ...
def hh(p: Nat, q: Nat) -> Real: ...
def cell(i: Nat) -> Real:
    return i / 1000
assert all(0 <= GG(i) and 1 <= GG(i) * (1 / cell(i + 1) + 0.0000130134 * cell(i) ** 2 - c0()) for i in range(ncell()))
assert 0 <= GG(ncell()) and 1 <= GG(ncell()) * (0.0000130134 * cell(ncell()) ** 2 - c0())
def stp(n: Nat, b: Real) -> Real:
    return b ** (2 * n + 1) * boys(n, 0.01472 / 2 * b ** 2)
@table(21)
def lmo(n: Nat) -> Real:
    return sum((GG(i) - GG(i + 1)) * stp(n + 1, cell(i + 1)) for i in range(ncell()))
@table(41)
def lra(n: Nat) -> Real:
    return lmo(n // 2) / rg(0.01472 / 2, n + 2) + GG(ncell())
@table(21, 21, 41)
def lcg(t: Nat, u: Nat, j: Nat) -> Real:
    return cf(0.01472, t, u, j) * gm(0.01472 / 2, j)
@table(286, 66)
def pc(p: Nat, j: Nat) -> Real:
    return sum(pcd(p, j, e) for e in range(3))
@table(1771, 66)
def cv(t: Nat, j: Nat) -> Real:
    return sum(cvd(t, j, e) for e in range(3))
@table(42, nmx(), 11)
def rd(k: Nat, i: Nat, n: Nat) -> Real:
    return sum(rdd(k, i, n, e) for e in range(3))
@table(1771, 1771)
def Vl(t: Nat, u: Nat) -> Real:
    return sum(lcg(ex(t, 0), ex(u, 0), i) * sum(lcg(ex(t, 1), ex(u, 1), j) * sum(lcg(ex(t, 2), ex(u, 2), k) * lra(i + j + k) for k in range(ex(t, 2) + ex(u, 2) + 1)) for j in range(ex(t, 1) + ex(u, 1) + 1)) for i in range(ex(t, 0) + ex(u, 0) + 1))
assert all(pix(p, j) < 286 for p in range(286) for j in range(nz(p)))
assert all(0 < sw(t) and all(ci(t, j) < 1771 for j in range(cn(t))) and all(abs(Vl(t, u)) <= sw(t) * sw(u) for u in range(1771)) and ka(t) < 42 and Ma(t) < 84 and na(t) < 11 for t in range(1771))
assert all(vM(k, M) == 0 or sum(kd(ka(x), k) * (kd(Ma(x), M) * kd(na(x), n)) for x in range(1771)) == 1 or all(rd(k, i, n) == 0 for i in range(nb(k))) for k in range(42) for M in range(84) for n in range(11))
@table(1771, 1771)
def AA(x: Nat, t: Nat) -> Real:
    return sum(cv(t, j) if ci(t, j) == x else 0 for j in range(cn(t)))
@table(1771, 1771)
def AV(y: Nat, t: Nat) -> Real:
    return sum(Vl(t, u) * AA(y, u) for u in range(1771))
@table(1771, 1771)
def AVA(x: Nat, y: Nat) -> Real:
    return sum(AA(x, t) * AV(y, t) for t in range(1771))
def Vp(k: Nat, n: Nat, m: Nat) -> Real:
    return AVA(ai(k, n), ai(k, m))
def Vq(x: Nat, y: Nat) -> Real:
    return kd(ka(x), ka(y)) * (kd(Ma(x), Ma(y)) * Vp(ka(x), na(x), na(y)))
assert all(abs(AVA(x, y) - Vq(x, y)) <= tol(0) for x in range(1771) for y in range(1771))
def ee(p: Nat, r: Nat, x: Nat) -> Real:
    return ww(ka(x), Ma(x), an(p), an(r)) * rd(ka(x), ps(ka(x), sh(p), sh(r)), na(x))
def perr(p: Nat) -> Nat:
    @table(1771, 286)
    def D(t: Nat, j: Nat) -> Real:
        return sum(pc(p, i) if ad(pix(p, i), j) == t else 0 for i in range(nz(p)))
    def one(r: Nat) -> Nat:
        @table(1771)
        def e(x: Nat) -> Real:
            return ee(p, r, x)
        @table(1771)
        def E(t: Nat) -> Real:
            return sum(e(ci(t, j)) * cv(t, j) for j in range(cn(t)))
        return 0 if sum(abs(e(x)) for x in range(1771)) <= tol(1) and sum(abs(E(t)) * sw(t) for t in range(1771)) <= tol(2) and sum(abs(sum(pc(r, j) * D(t, pix(r, j)) for j in range(nz(r))) - E(t)) * sw(t) for t in range(1771)) <= tol(3) else 1
    return sum(one(r) for r in range(286))
assert all(perr(p) == 0 for p in range(286))
assert 0 <= tol(0) and tol(0) * tol(1) * tol(1) + 2 * tol(2) * tol(3) + tol(3) * tol(3) <= 1e-14
@table(42, nmx(), 11)
def rV(k: Nat, j: Nat, n: Nat) -> Real:
    return sum(Vp(k, n, m) * rd(k, j, m) for m in range(11))
@table(42, nmx(), nmx())
def Mx(k: Nat, i: Nat, j: Nat) -> Real:
    return sum(rd(k, i, n) * rV(k, j, n) for n in range(11))
assert all(abs(Mx(k, i, j)) <= 100000 for k in range(42) for i in range(nb(k)) for j in range(nb(k)))
@table(286, 286)
def ph(p: Nat, i: Nat) -> Real:
    return sum(pc(p, j) if pix(p, j) == i else 0 for j in range(nz(p)))
@table(286, 286)
def lS(i: Nat, j: Nat) -> Real:
    return prod(gm(0.01472, ex(ad(i, j), k)) for k in range(3))
@table(286, 286)
def lSp(i: Nat, q: Nat) -> Real:
    return sum(lS(i, j) * ph(q, j) for j in range(286))
assert psd(572, lambda p, q: kd(p, q) - kd(p % 2, q % 2) * sum(ph(p // 2, i) * lSp(i, q // 2) for i in range(286)))
@table(286, 286)
def osc(n: Nat, i: Nat) -> Real:
    return prod(qm_oscillator(0.01472, ex(n, k), ex(i, k)) for k in range(3)) if ex(i, 0) <= ex(n, 0) and ex(i, 1) <= ex(n, 1) and ex(i, 2) <= ex(n, 2) else 0
@table(286, 286)
def hp(p: Nat, j: Nat) -> Real:
    return sum(hh(p, q) * ph(q, j) for q in range(286))
def gap(n: Nat) -> Real:
    return 0.01472 * (real(11) - ex(n, 0) - ex(n, 1) - ex(n, 2))
assert psd(286, lambda i, j: sum(ph(p, i) * hp(p, j) for p in range(286)) - sum(gap(n) * (osc(n, i) * osc(n, j)) for n in range(286)))
def ie(a: Nat, b: Nat, c: Nat) -> Nat: ...
assert all(ex(n, 0) + ex(n, 1) + ex(n, 2) < 11 and ie(ex(n, 0), ex(n, 1), ex(n, 2)) == n for n in range(286))
assert all(11 <= a + b + c or (ie(a, b, c) < 286 and ex(ie(a, b, c), 0) == a and ex(ie(a, b, c), 1) == b and ex(ie(a, b, c), 2) == c) for a in range(11) for b in range(11) for c in range(11))

def rk(z: Nat, k: Nat) -> Nat: ...
def fs(z: Nat, k: Nat) -> Nat: ...
def fd(i: Nat) -> Real: ...
def bv(r: Nat) -> Real: ...
def Ys(a: Nat, c: Nat) -> Real: ...
def nu() -> Real: ...
def lE() -> Real: ...
def FF(z: Nat, k: Nat, i: Nat, r: Nat) -> Real:
    return fd(fs(z, k) + i * rk(z, k) + r)
@table(2, 42, nmx(), nmx())
def XX(z: Nat, k: Nat, i: Nat, j: Nat) -> Real:
    return sum(FF(z, k, i, r) * FF(z, k, j, r) for r in range(rk(z, k))) if i < nb(k) and j < nb(k) else 0
def CX(z: Nat, k: Nat, a: Nat, b: Nat, c: Nat, d: Nat) -> Real:
    return sum(RC(ls(a), ls(b), ls(c), ls(d), J, k) * XX(z, J, ps(J, a, c), ps(J, d, b)) for J in range(42))
def CM(k: Nat, a: Nat, b: Nat, c: Nat, d: Nat) -> Real:
    return sum(RC(ls(a), ls(b), ls(c), ls(d), J, k) * Mx(J, ps(J, a, c), ps(J, d, b)) for J in range(42))
def Z0(k: Nat, a: Nat, b: Nat, c: Nat, d: Nat) -> Real:
    return CX(0, k, a, b, c, d) - (CX(1, k, a, b, c, d) + 2 * (sg(k) * CX(1, k, a, b, d, c))) / 3 - Ys(a, c) * kd(b, d)
def Z1(k: Nat, a: Nat, b: Nat, c: Nat, d: Nat) -> Real:
    return Z0(k, a, b, c, d) + Z0(k, b, a, d, c)
@table(42, nmx(), nmx())
def Rb(k: Nat, i: Nat, j: Nat) -> Real:
    return Z1(k, pa(k, i), pb(k, i), pa(k, j), pb(k, j)) if i < nb(k) and j < nb(k) else 0
@table(42, nmx(), nmx())
def Mb(k: Nat, j: Nat, i: Nat) -> Real:
    return CM(k, pa(k, i), pb(k, i), pa(k, j), pb(k, j)) + (0.01 if i == j else 0) if i < nb(k) and j < nb(k) else 0
@table(42, nmx(), nmx())
def RM(k: Nat, b: Nat, i: Nat) -> Real:
    return sum(Rb(k, i, j) * Mb(k, b, j) for j in range(nb(k))) if i < nb(k) and b < nb(k) else 0
assert all(abs(XX(z, k, i, j)) <= 100000 for z in range(2) for k in range(42) for i in range(nb(k)) for j in range(nb(k)))
assert all(abs(CM(k, pa(k, i), pb(k, i), pa(k, j), pb(k, j))) <= 100000 for k in range(42) for i in range(nb(k)) for j in range(nb(k)))
assert all(psd(nb(k), lambda i, j: Mb(k, j, i) - (0.001 if i == j else 0)) for k in range(42))
assert all(psd(nb(k), lambda a, b: Mb(k, b, a) - sum(Mb(k, a, i) * RM(k, b, i) for i in range(nb(k)))) for k in range(42))
assert all(abs(Ys(a, c)) <= 100000 and (ls(a) == ls(c) or Ys(a, c) == 0) for a in range(36) for c in range(36))
def YY(p: Nat, r: Nat) -> Real:
    return Ys(sh(p), sh(r)) * kd(an(p), an(r))
assert psd(286, lambda p, r: YY(p, r)) and all(YY(p, r) == YY(r, p) for p in range(286) for r in range(286))
def Gone(z: Nat, p: Nat, r: Nat) -> Real:
    return sum(0 if hit(an(p), an(q), an(r), an(q)) == 0 else sum(XX(z, k, ps(k, sh(p), sh(q)), ps(k, sh(r), sh(q))) * TT(k, an(p), an(q), an(r), an(q)) for k in range(42)) for q in range(286))
def lin(p: Nat, q: Nat) -> Real:
    return sum(bv(r) * (ww(0, 0, an(p), an(q)) * FF(0, 0, ps(0, sh(p), sh(q)), r)) for r in range(rk(0, 0)))
assert psd(286, lambda p, r: (nu() if p == r else 0) - (hh(p, r) + Gone(0, p, r) + Gone(1, p, r) + 2 * lin(p, r) + 11 * YY(p, r)))
assert 0 <= nu() and lE() <= show(12 * 0.184 + 66 * c0() - 12 * nu() - sum(bv(r) ** 2 for r in range(rk(0, 0))) - 0.00000001 + 0.01242)

def un() -> Nat: ...
def ua() -> Real: ...
def uA(a: Nat, i: Nat, p: Nat) -> Real: ...
def uc(a: Nat) -> Real: ...
def upm(g: Nat, k: Nat) -> Nat: ...
def usg(g: Nat, k: Nat) -> Real: ...
def ufl(g: Nat, i: Nat) -> Nat: ...
def umu(h: Nat, g: Nat) -> Nat: ...
def ugi(g: Nat, p: Nat) -> Nat: ...
def uE() -> Real: ...
def ss(i: Nat, k: Nat) -> Real:
    return real(1) if i // 6 == k // 6 else real(0)
assert 0 < ua()
assert all(upm(g, k) < 3 and usg(g, k) ** 2 == 1 and all(upm(g, k) != upm(g, l) or k == l for l in range(3)) for g in range(96) for k in range(3))
assert all(ufl(g, i) < 12 and ufl(g, ufl(g, i)) == i and all(ss(ufl(g, i), ufl(g, j)) == ss(i, j) for j in range(12)) for g in range(96) for i in range(12))
assert all(umu(h, g) < 96 and all(umu(h, g) != umu(h, f) or g == f for f in range(96)) and all(ufl(umu(h, g), i) == ufl(h, ufl(g, i)) for i in range(12)) and all(upm(umu(h, g), k) == upm(h, upm(g, k)) and usg(umu(h, g), k) == usg(g, k) * usg(h, upm(g, k)) for k in range(3)) for h in range(96) for g in range(96))
assert all(ugi(g, p) < 120 and all(ex(ugi(g, p), upm(g, k)) == ex(p, k) for k in range(3)) for g in range(96) for p in range(120))
@table(15, 15, 29)
def ucg(t: Nat, u: Nat, j: Nat) -> Real:
    return cf(ua(), t, u, j) * gm(ua() / 2, j)
@table(29)
def ura(n: Nat) -> Real:
    return rg(ua() / 2, n + 1) / rg(ua() / 2, n + 2)
@table(680, 680)
def Vu(t: Nat, u: Nat) -> Real:
    return sum(ucg(ex(t, 0), ex(u, 0), i) * sum(ucg(ex(t, 1), ex(u, 1), j) * sum(ucg(ex(t, 2), ex(u, 2), k) * ura(i + j + k) for k in range(ex(t, 2) + ex(u, 2) + 1)) for j in range(ex(t, 1) + ex(u, 1) + 1)) for i in range(ex(t, 0) + ex(u, 0) + 1))
@table(8, 8)
def u0(i: Nat, j: Nat) -> Real:
    return qm_overlap(ua() / 2, 0, i, ua() / 2, 0, j)
@table(8, 8)
def u1(i: Nat, j: Nat) -> Real:
    return qm_slopes(ua() / 2, 0, i, ua() / 2, 0, j)
@table(8, 8, 2)
def u2(i: Nat, j: Nat, n: Nat) -> Real:
    return qm_triple(ua() / 2, 0, i, ua() / 2, 0, j, 0, 0, 2 * n)
@table(120, 120)
def uS(p: Nat, q: Nat) -> Real:
    return prod(u0(ex(p, k), ex(q, k)) for k in range(3))
@table(120, 120)
def uH(p: Nat, q: Nat) -> Real:
    return sum(prod(u1(ex(p, j), ex(q, j)) if j == k else u0(ex(p, j), ex(q, j)) for j in range(3)) / 2 for k in range(3)) + sum(0.023 ** 2 / 2 * prod(u2(ex(p, j), ex(q, j), 1 if j == k else 0) for j in range(3)) for k in range(3))
@table(un(), 96, 12, 120)
def uB(b: Nat, g: Nat, i: Nat, q: Nat) -> Real:
    return sum(uA(b, ufl(g, i), p) * prod(usg(g, k) ** ex(p, k) for k in range(3)) if ugi(g, p) == q else 0 for p in range(120))
@table(un(), 12, 120)
def uAS(a: Nat, i: Nat, q: Nat) -> Real:
    return sum(uA(a, i, p) * uS(p, q) for p in range(120))
@table(un(), 12, 120)
def uAH(a: Nat, i: Nat, q: Nat) -> Real:
    return sum(uA(a, i, p) * uH(p, q) for p in range(120))
def uov(a: Nat, b: Nat, g: Nat, i: Nat, k: Nat) -> Real:
    return sum(uAS(a, i, q) * uB(b, g, k, q) for q in range(120)) if i // 6 == k // 6 else 0
def udet(a: Nat, b: Nat, g: Nat) -> Real:
    @table(12, 12)
    def A0(i: Nat, j: Nat) -> Real:
        return uov(a, b, g, i, j)
    @table(12, 12)
    def A1(i: Nat, j: Nat) -> Real:
        return qm_eliminate(0, i, j, A0(i, j), A0(i, 0), A0(0, j), A0(0, 0))
    @table(12, 12)
    def A2(i: Nat, j: Nat) -> Real:
        return qm_eliminate(1, i, j, A1(i, j), A1(i, 1), A1(1, j), A1(1, 1))
    @table(12, 12)
    def A3(i: Nat, j: Nat) -> Real:
        return qm_eliminate(2, i, j, A2(i, j), A2(i, 2), A2(2, j), A2(2, 2))
    @table(12, 12)
    def A4(i: Nat, j: Nat) -> Real:
        return qm_eliminate(3, i, j, A3(i, j), A3(i, 3), A3(3, j), A3(3, 3))
    … (23 more lines like those above)
        return qm_eliminate(11, i, j, A11(i, j), A11(i, 11), A11(11, j), A11(11, 11))
    d = 1 * A0(0, 0) * A1(1, 1) * A2(2, 2) * A3(3, 3) * A4(4, 4) * A5(5, 5) * A6(6, 6) * A7(7, 7) * A8(8, 8) * A9(9, 9) * A10(10, 10) * A11(11, 11)
    return d if sum(0 if i // 6 == k // 6 else abs(A12(k, i)) for i in range(12) for k in range(12)) == 0 else 0
assert all(udet(a, b, g) != 0 for a in range(un()) for b in range(a + 1) for g in range(96))
def urow(a: Nat) -> Real:
    @table(12, 120, 680)
    def X(i: Nat, p: Nat, u: Nat) -> Real:
        return sum(uA(a, i, s) * Vu(ad(s, p), u) for s in range(120))
    @table(12, 12, 120, 120)
    def G(i: Nat, j: Nat, p: Nat, q: Nat) -> Real:
        return sum(uA(a, j, r) * X(i, p, ad(r, q)) for r in range(120)) if j < i else 0
    @table(12, 12, 120, 120)
    def T(i: Nat, j: Nat, p: Nat, q: Nat) -> Real:
        return G(i, j, p, q) - ss(i, j) * G(i, j, q, p)
    def el(b: Nat, g: Nat) -> Real:
        @table(12, 12)
        def A0(i: Nat, j: Nat) -> Real:
            return uov(a, b, g, i, j)
        @table(12, 12)
        def A1(i: Nat, j: Nat) -> Real:
            return qm_eliminate(0, i, j, A0(i, j), A0(i, 0), A0(0, j), A0(0, 0))
        @table(12, 12)
        def A2(i: Nat, j: Nat) -> Real:
            return qm_eliminate(1, i, j, A1(i, j), A1(i, 1), A1(1, j), A1(1, 1))
        @table(12, 12)
        def A3(i: Nat, j: Nat) -> Real:
            return qm_eliminate(2, i, j, A2(i, j), A2(i, 2), A2(2, j), A2(2, 2))
        @table(12, 12)
        def A4(i: Nat, j: Nat) -> Real:
            return qm_eliminate(3, i, j, A3(i, j), A3(i, 3), A3(3, j), A3(3, 3))
        … (23 more lines like those above)
            return qm_eliminate(11, i, j, A11(i, j), A11(i, 11), A11(11, j), A11(11, 11))
        d = 1 * A0(0, 0) * A1(1, 1) * A2(2, 2) * A3(3, 3) * A4(4, 4) * A5(5, 5) * A6(6, 6) * A7(7, 7) * A8(8, 8) * A9(9, 9) * A10(10, 10) * A11(11, 11)
        @table(12, 120)
        def Th(i: Nat, p: Nat) -> Real:
            return sum(A12(k, i) * uB(b, g, k, p) for k in range(12))
        return d * (sum(uAH(a, i, p) * Th(i, p) for i in range(12) for p in range(120)) + sum(Th(i, p) * sum(Th(j, q) * T(i, j, p, q) for q in range(120)) for i in range(12) for j in range(i) for p in range(120)) - uE())
    return uc(a) * uc(a) * sum(el(a, g) for g in range(96)) + 2 * sum(uc(a) * uc(b) * sum(el(b, g) for g in range(96)) for b in range(a))
assert show(sum(urow(a) for a in range(un()))) < 0

assert 4.055526 <= lE() and uE() <= 4.107789
```

The certificate's arrays, by value or by size: ex: 1771 × 3; ad: 286 × 286; ie: 11 × 11 × 11; mu: 121 × 121 × 2; wi: 121 × 121 × 42 × 2; vk: 42 × 11 × 11; vM: 42 × 84; wd: 42772 × 3; sh: 286; an: 286; ls = [0, 0, 0, 0, 0, 0, 1, 1, 1, 1, 1, 2, 2, 2, 2, 2, 3, 3, 3, 3, 4, 4, 4, 4, 5, 5, 5, 6, 6, 6, 7, 7, 8, 8, 9, 10]; lo: 121; sg: 42; nb: 42; nmx = 397; ps: 42 × 36 × 36; pa: 42 × 397; pb: 42 × 397; pix: 286 × 66; pcd: 286 × 66 × 3; nz: 286; cn: 1771; ci: 1771 × 66; cvd: 1771 × 66 × 3; ai: 42 × 11; ka: 1771; Ma: 1771; na: 1771; rdd: 42 × 397 × 11 × 3; c0 = 0.04422270403206682; ncell = 120000; GG: 120001; sw: 1771; tol = [2e-19, 100.0, 10000000000.0, 2e-25]; hh: 286 × 286; Ys: 36 × 36; rk: 2 × 42; fs: 2 × 42; fd: 73012; bv: 18; nu = 7.129472491235081e-06; lE = 4.0555260010000005; ua = 0.014605; un = 17; uc: 17; uE = 4.107788999; uA: 17 × 12 × 120; upm: 96 × 3; usg: 96 × 3; ufl: 96 × 12; umu: 96 × 96; ugi: 96 × 120.

The calls to `show` printed:

```text
[4.055526712868798459020988 +/- 1.54e-25]
[-1.041082422032441616212996e-5 +/- 6.30e-26]
```

## Proof

Comments that start with `-->` or `/->` are Lean's own output: what is new in the first goal and its hypotheses before the next tactic, apart from very long entries. In them, … is a subterm that hasn't changed since that goal or hypothesis was last shown.

```lean
-- Left out here: 1263 repetitive declarations (Config, unit, unitOf, …, tacticSr).
section
noncomputable section
namespace W
open QM Finset Numerics
open Real (exp)
variable {p a : ℝ}
lemma ig (hp : 0 < p) (n : ℕ) : Integrable fun x : ℝ => x^n * exp (-p*x^2) := by
  simpa using integrable_rpow_mul_exp_neg_mul_sq hp (s := n) (by have := n.cast_nonneg (α := ℝ); linarith)
lemma rg_eq (hp : 0 < p) (n : ℕ) : ∫ x in Set.Ioi (0:ℝ), x^n * exp (-p*x^2) = rg p n := by
  have H (n : ℕ) := integral_rpow_mul_exp_neg_mul_rpow (p := 2) (q := n) two_pos (by have := n.cast_nonneg (α := ℝ); linarith) hp
  --> H : ∀ (n : ℕ), ∫ (x : ℝ) in Set.Ioi 0, x ^ ↑n * exp (-p * x ^ 2) = p ^ (-(↑n + 1) / 2) * (1 / 2) * Real.Gamma ((↑n + 1) / 2)
  simp only [Real.rpow_natCast, Real.rpow_two] at H
  --> H : ∀ (n : ℕ), ∫ (x : ℝ) in Set.Ioi 0, x ^ n * exp (-p * x ^ 2) = …
  induction n using Nat.twoStepInduction with
  --> ⊢ ∫ (x : ℝ) in Set.Ioi 0, x ^ 0 * exp (-p * x ^ 2) = rg p 0
  | zero => rw [rg]; /-> ⊢ … = if 0 = 0 then √(Real.pi / p) / 2 else if 0 = 1 then 1 / (2 * p) else ↑(0 - 1) / (2 * p) * rg p (0 - 2) -/ simpa using integral_gaussian_Ioi p
  --> ⊢ ∫ (x : ℝ) in Set.Ioi 0, x ^ 1 * exp (-p * x ^ 2) = rg p 1
  | one => rw [H, rg]; /-> ⊢ p ^ (-(↑1 + 1) / 2) * (1 / 2) * Real.Gamma ((↑1 + 1) / 2) = if 1 = 0 then √(Real.pi / p) / 2 else if 1 = 1 then 1 / (2 * p) else ↑(1 - 1) / (2 * p) * rg p (1 - 2) -/ norm_num [Real.rpow_neg_one]
  | more n h _ =>
    --> h : ∫ (x : ℝ) in Set.Ioi 0, x ^ n * exp (-p * x ^ 2) = rg p n
    --> a✝ : ∫ (x : ℝ) in Set.Ioi 0, x ^ (n + 1) * exp (-p * x ^ 2) = rg p (n + 1)
    --> ⊢ ∫ (x : ℝ) in Set.Ioi 0, x ^ (n + 2) * exp (-p * x ^ 2) = rg p (n + 2)
    rw [rg, if_neg (by omega), if_neg (by omega), Nat.add_sub_cancel, ← h, H, H]
    --> ⊢ p ^ (-(↑(n + 2) + 1) / 2) * (1 / 2) * Real.Gamma ((↑(n + 2) + 1) / 2) = ↑(n + 2 - 1) / (2 * p) * (p ^ (-(↑n + 1) / 2) * (1 / 2) * Real.Gamma ((↑n + 1) / 2))
    rw [show n+2-1=n+1 from rfl]; push_cast
    --> ⊢ p ^ (-(↑n + 2 + 1) / 2) * (1 / 2) * Real.Gamma ((↑n + 2 + 1) / 2) = (↑n + 1) / (2 * p) * …
    rw [show ((n:ℝ)+2+1)/2=(n+1)/2+1 by ring, show -((n:ℝ)+2+1)/2= -(n+1)/2-1 by ring, Real.Gamma_add_one (by positivity), Real.rpow_sub_one hp.ne']
    --> ⊢ p ^ (-(↑n + 1) / 2) / p * (1 / 2) * ((↑n + 1) / 2 * Real.Gamma ((↑n + 1) / 2)) = …
    field_simp
lemma rg_pos (hp : 0 < p) (n : ℕ) : 0 < rg p n := by
  induction n using Nat.twoStepInduction with
  --> ⊢ 0 < rg p 0
  | zero => rw [rg]; simp only [if_true]; /-> ⊢ 0 < √(Real.pi / p) / 2 -/ positivity
  --> ⊢ 0 < rg p 1
  | one => rw [rg]; /-> ⊢ 0 < if 1 = 0 then √(Real.pi / p) / 2 else if 1 = 1 then 1 / (2 * p) else ↑(1 - 1) / (2 * p) * rg p (1 - 2) -/ simpa
  --> h : 0 < rg p n;  a✝ : 0 < rg p (n + 1)  ⊢ 0 < rg p (n + 2)
  | more n h _ => rw [rg]; simp; /-> ⊢ 0 < (↑n + 1) / (2 * p) * rg p n -/ positivity
lemma gm_eq (hp : 0 < p) (n : ℕ) : ∫ x : ℝ, x^n * exp (-p*x^2) = gm p n := by
  unfold gm; split_ifs with h
  --> h : n % 2 = 0  ⊢ ∫ (x : ℝ), x ^ n * exp (-p * x ^ 2) = 2 * rg p n
  · rw [← rg_eq hp, ← integral_comp_abs]; /-> ⊢ ∫ (x : ℝ), x ^ n * exp (-p * x ^ 2) = ∫ (x : ℝ), |x| ^ n * exp (-p * |x| ^ 2) -/ simp [(Nat.even_iff.2 h).pow_abs]
  --> h : ¬n % 2 = 0  ⊢ ∫ (x : ℝ), x ^ n * exp (-p * x ^ 2) = 0
  · have := integral_neg_eq_self (fun x : ℝ => x^n * exp (-p*x^2)) volume
    --> this : ∫ (x : ℝ), (-x) ^ n * exp (-p * (-x) ^ 2) = ∫ (x : ℝ), x ^ n * exp (-p * x ^ 2)
    simp only [(Nat.odd_iff.2 (by omega : n%2=1)).neg_pow, neg_sq, neg_mul, integral_neg] at this ⊢
    --> this : -∫ (a : ℝ), a ^ n * exp (-(p * a ^ 2)) = ∫ (x : ℝ), x ^ n * exp (-(p * x ^ 2))
    --> ⊢ ∫ (x : ℝ), x ^ n * exp (-(p * x ^ 2)) = 0
    linarith
lemma line (ha : 0 < a) (t u : ℕ) (r : ℝ) : ∫ x : ℝ, (x^t*exp (-a*x^2)) * ((x-r)^u*exp (-a*(x-r)^2)) =
    ∑ j ∈ range (t+u+1), cf a t u j * (r^j * exp (-(a/2)*r^2)) := by
  rw [← integral_add_left_eq_self _ (0.5*r)]
  --> ⊢ ∫ (x : ℝ), (0.5 * r + x) ^ t * exp (-a * (0.5 * r + x) ^ 2) * ((0.5 * r + x - r) ^ u * exp (-a * (0.5 * r + x - r) ^ 2)) ∂volume = …
  have h2 : 0 < 2*a := by positivity
  trans ∫ x : ℝ, ∑ i ∈ range (t+1), ∑ k ∈ range (u+1), (t.choose i * u.choose k * (0.5^i*(-0.5)^k) * (r^(i+k)*exp (-(a/2)*r^2))) * (x^((t-i)+(u-k))*exp (-(2*a)*x^2))
  --> ⊢ … = ∫ (x : ℝ), ∑ i ∈ range (t + 1), ∑ k ∈ range (u + 1), ↑(t.choose i) * ↑(u.choose k) * (0.5 ^ i * (-0.5) ^ k) * (r ^ (i + k) * exp (-(a / 2) * r ^ 2)) * (x ^ (t - i + (u - k)) * exp (-(2 * a) * x ^ 2))
  · congr 1; ext x
    --> x : ℝ
    --> ⊢ (0.5 * r + x) ^ t * exp (-a * (0.5 * r + x) ^ 2) * ((0.5 * r + x - r) ^ u * exp (-a * (0.5 * r + x - r) ^ 2)) = ∑ i ∈ range (t + 1), ∑ k ∈ range (u + 1), ↑(t.choose i) * ↑(u.choose k) * (0.5 ^ i * (-0.5) ^ k) * (r ^ (i + k) * exp (-(a / 2) * r ^ 2)) * (x ^ (t - i + (u - k)) * exp (-(2 * a) * x ^ 2))
    rw [mul_mul_mul_comm, ← Real.exp_add, show -a*(0.5*r+x)^2 + -a*(0.5*r+x-r)^2 = -(a/2)*r^2 + -(2*a)*x^2 by ring, Real.exp_add, show 0.5*r+x-r = -0.5*r+x by ring, add_pow, add_pow, sum_mul_sum]
    --> ⊢ (∑ i ∈ range (t + 1), ∑ j ∈ range (u + 1), (0.5 * r) ^ i * x ^ (t - i) * ↑(t.choose i) * ((-0.5 * r) ^ j * x ^ (u - j) * ↑(u.choose j))) * (exp (-(a / 2) * r ^ 2) * exp (-(2 * a) * x ^ 2)) = …
    simp only [sum_mul, mul_pow, pow_add]; /-> ⊢ ∑ x_1 ∈ range (t + 1), ∑ i ∈ range (u + 1), 0.5 ^ x_1 * r ^ x_1 * x ^ (t - x_1) * ↑(t.choose x_1) * ((-0.5) ^ i * r ^ i * x ^ (u - i) * ↑(u.choose i)) * … = ∑ x_1 ∈ range (t + 1), ∑ x_2 ∈ range (u + 1), ↑(t.choose x_1) * ↑(u.choose x_2) * (0.5 ^ x_1 * (-0.5) ^ x_2) * (r ^ x_1 * r ^ x_2 * exp (-(a / 2) * r ^ 2)) * (x ^ (t - x_1) * x ^ (u - x_2) * exp (-(2 * a) * x ^ 2)) -/ sr
  --> ⊢ ∫ (x : ℝ), ∑ i ∈ range (t + 1), ∑ k ∈ range (u + 1), ↑(t.choose i) * ↑(u.choose k) * (0.5 ^ i * (-0.5) ^ k) * (r ^ (i + k) * exp (-(a / 2) * r ^ 2)) * (x ^ (t - i + (u - k)) * exp (-(2 * a) * x ^ 2)) = …
  rw [integral_finsetSum _ fun _ _ => integrable_finsetSum _ fun _ _ => (ig h2 _).const_mul _]
  --> ⊢ ∑ i ∈ range (t + 1), ∫ (a_1 : ℝ), ∑ i_1 ∈ range (u + 1), ↑(t.choose i) * ↑(u.choose i_1) * (0.5 ^ i * (-0.5) ^ i_1) * (r ^ (i + i_1) * exp (-(a / 2) * r ^ 2)) * (a_1 ^ (t - i + (u - i_1)) * exp (-(2 * a) * a_1 ^ 2)) = …
  simp only [cf, sum_mul]
  --> ⊢ … = ∑ j ∈ range (t + u + 1), ∑ x ∈ range (t + 1), ∑ i ∈ range (u + 1), (if x + i = j then ↑(t.choose x) * ↑(u.choose i) * (0.5 ^ x * (-0.5) ^ i) * gm (2 * a) (t - x + (u - i)) else 0) * (r ^ j * exp (-(a / 2) * r ^ 2))
  rw [sum_comm]; refine sc fun i hi => ?_
  --> i : ℕ;  hi : i < t + 1
  --> ⊢ … = ∑ x ∈ range (t + u + 1), ∑ i_1 ∈ range (u + 1), (if i + i_1 = x then ↑(t.choose i) * ↑(u.choose i_1) * (0.5 ^ i * (-0.5) ^ i_1) * gm (2 * a) (t - i + (u - i_1)) else 0) * (r ^ x * exp (-(a / 2) * r ^ 2))
  rw [integral_finsetSum _ fun _ _ => (ig h2 _).const_mul _, sum_comm]; refine sc fun k hk => ?_
  --> k : ℕ;  hk : k < u + 1
  --> ⊢ ∫ (a_1 : ℝ), ↑(t.choose i) * ↑(u.choose k) * (0.5 ^ i * (-0.5) ^ k) * (r ^ (i + k) * exp (-(a / 2) * r ^ 2)) * (a_1 ^ (t - i + (u - k)) * exp (-(2 * a) * a_1 ^ 2)) = ∑ x ∈ range (t + u + 1), (if i + k = x then ↑(t.choose i) * ↑(u.choose k) * (0.5 ^ i * (-0.5) ^ k) * gm (2 * a) (t - i + (u - k)) else 0) * (r ^ x * exp (-(a / 2) * r ^ 2))
  simp only [ite_mul, zero_mul, sum_ite_eq, mem_range]
  --> ⊢ … = if i + k < t + u + 1 then … * (r ^ (i + k) * exp (-(a / 2) * r ^ 2)) else 0
  rw [if_pos (by omega), integral_const_mul, gm_eq h2]; /-> ⊢ … * gm (2 * a) (t - i + (u - k)) = … -/ ring
lemma nsq (x : Space) : ‖x‖^2 = ∑ k, x k^2 := by simp [EuclideanSpace.norm_sq_eq]
lemma gp (t x) : gto a 0 t x = ∏ k, x k^t k * exp (-a*x k^2) := by
  simp [gto, nsq, prod_mul_distrib, mul_sum, ← Real.exp_sum]
lemma ipc (f : Fin 3 → ℝ → ℝ) : ∫ x : Space, ∏ k, f k (x k) = ∏ k, ∫ x, f k x := by
  open HermiteGaussian in exact integral_prod_coord f
lemma rad_eq (hp : 0 < p) (g : ℝ → ℝ) (hg : Weight fun x : Space => g ‖x‖) (t : Fin 3 → ℕ) :
    ∫ x : Space, g ‖x‖ * gto p 0 t x = (∏ k, gm p (t k)) *
      ((∫ r in Set.Ioi 0, g r * (r^(t 0+t 1+t 2+2) * exp (-p*r^2))) / rg p (t 0+t 1+t 2+2)) := by
  have H (g : ℝ → ℝ) (hg : Weight fun x : Space => g ‖x‖) : ∫ x : Space, g ‖x‖ * gto p 0 t x =
      (∫ r in Set.Ioi 0, g r * (r^(t 0+t 1+t 2+2) * exp (-p*r^2))) * ∫ w : Space, ∏ k, w k^t k ∂solidAngle := by
    rw [integral_radius_solidAngle (hg.mul_rapid (trial_gto hp).rapid).integrable, ← integral_mul_const]
    --> ⊢ ∫ (r : ℝ) in Set.Ioi 0, r ^ 2 * ∫ (ω : Space), g ‖r • ω‖ * gto p 0 t (r • ω) ∂solidAngle = ∫ (a : ℝ) in Set.Ioi 0, g a * (a ^ (t 0 + t 1 + t 2 + 2) * exp (-p * a ^ 2)) * …
    refine setIntegral_congr_fun measurableSet_Ioi fun r (hr : 0 < r) => ?_
    --> r : ℝ;  hr : 0 < r  ⊢ … = g r * (r ^ (t 0 + t 1 + t 2 + 2) * exp (-p * r ^ 2)) * …
    simp only [← integral_const_mul]
    --> ⊢ ∫ (a : Space), r ^ 2 * (g ‖r • a‖ * gto p 0 t (r • a)) ∂solidAngle = ∫ (a : Space), … * ∏ x, a.ofLp x ^ t x ∂solidAngle
    refine solidAngle_congr fun w hw => ?_
    --> w : Space;  hw : ‖w‖ = 1  ⊢ r ^ 2 * (g ‖r • w‖ * gto p 0 t (r • w)) = … * ∏ x, w.ofLp x ^ t x
    simp [gto, norm_smul, hw, abs_of_pos hr, Fin.prod_univ_three]; /-> ⊢ r ^ 2 * (g r * ((r * w.ofLp 0) ^ t 0 * (r * w.ofLp 1) ^ t 1 * (r * w.ofLp 2) ^ t 2 * exp (-(p * r ^ 2)))) = g r * (r ^ (t 0 + t 1 + t 2 + 2) * exp (-(p * r ^ 2))) * (w.ofLp 0 ^ t 0 * w.ofLp 1 ^ t 1 * w.ofLp 2 ^ t 2) -/ ring
  have h := H (fun _ => 1) (by fun_prop)
  --> h : ∫ (x : Space), 1 * gto p 0 t x = (∫ (r : ℝ) in Set.Ioi 0, 1 * (r ^ (t 0 + t 1 + t 2 + 2) * exp (-p * r ^ 2))) * ∫ (w : Space), ∏ k, w.ofLp k ^ t k ∂solidAngle
  simp only [one_mul, gp, rg_eq hp] at h
  --> h : ∫ (x : Space), ∏ x_1, x.ofLp x_1 ^ t x_1 * exp (-p * x.ofLp x_1 ^ 2) = rg p (t 0 + t 1 + t 2 + 2) * ∫ (w : Space), ∏ x, w.ofLp x ^ t x ∂solidAngle
  rw [ipc fun k x => x^t k*exp (-p*x^2)] at h
  --> h : ∏ k, ∫ (x : ℝ), x ^ t k * exp (-p * x ^ 2) = …
  simp only [gm_eq hp] at h
  --> h : ∏ x, gm p (t x) = rg p (t 0 + t 1 + t 2 + 2) * ∫ (w : Space), ∏ x, w.ofLp x ^ t x ∂solidAngle
  rw [H g hg, h]; have := rg_pos hp (t 0+t 1+t 2+2); /-> this : 0 < rg p (t 0 + t 1 + t 2 + 2)  ⊢ … * ∫ (w : Space), ∏ k, w.ofLp k ^ t k ∂solidAngle = (rg p (t 0 + t 1 + t 2 + 2) * ∫ (w : Space), ∏ x, w.ofLp x ^ t x ∂solidAngle) * ((∫ (r : ℝ) in Set.Ioi 0, g r * (r ^ (t 0 + t 1 + t 2 + 2) * exp (-p * r ^ 2))) / rg p (t 0 + t 1 + t 2 + 2)) -/ field_simp
def JJ (K ρ σ : Space → ℝ) : ℝ := ∫ x, ∫ y, ρ x * σ y * K (x-y)
lemma JJ_sum {K : Space → ℝ} (hK : Weight K) {ι κ : Type} {ρ : ι → Space → ℝ} {σ : κ → Space → ℝ} (I : Finset ι) (J : Finset κ) (c : ι → ℝ) (d : κ → ℝ) (hρ : ∀ i, Rapid (ρ i)) (hσ : ∀ j, Rapid (σ j)) :
    JJ K (fun x => ∑ i ∈ I, c i * ρ i x) (fun x => ∑ i ∈ J, d i * σ i x) = ∑ i ∈ I, c i * ∑ j ∈ J, d j * JJ K (ρ i) (σ j) :=
  interaction_sum_sum hK I J c d (fun i _ => hρ i) fun i _ => hσ i
lemma ipair {K ρ σ : Space → ℝ} (hK : Weight K) (h : Rapid ρ) (h' : Rapid σ) : Integrable (fun z : Space × Space => ρ z.1*σ z.2*K (z.1-z.2)) (volume.prod volume) := by
  open HermiteGaussian in exact (integrable_pair hK h h').congr (.of_forall fun _ => mul_comm _ _)
def EX (t : ℕ) (k : Fin 3) := ex t k
def mo (a : ℝ) (t : ℕ) := gto a 0 (EX t)
def VV (a : ℝ) (ra : ℕ → ℝ) (t u : ℕ) : ℝ :=
  ∑ i ∈ range (ex t 0+ex u 0+1), cf a (ex t 0) (ex u 0) i * gm (a/2) i *
  ∑ j ∈ range (ex t 1+ex u 1+1), cf a (ex t 1) (ex u 1) j * gm (a/2) j *
  ∑ k ∈ range (ex t 2+ex u 2+1), cf a (ex t 2) (ex u 2) k * gm (a/2) k * ra (i+j+k)
lemma JJ_mo (ha : 0 < a) (g : ℝ → ℝ) (hg : Weight fun x : Space => g ‖x‖) (ra : ℕ → ℝ)
    (h : ∀ n, n%2=0 → (∫ r in Set.Ioi 0, g r * (r^(n+2) * exp (-(a/2)*r^2))) / rg (a/2) (n+2) = ra n) (t u) :
    JJ (fun x => g ‖x‖) (mo a t) (mo a u) = VV a ra t u := by
  have h2 : 0 < a/2 := by positivity
  have I := ipair hg (trial_gto (A := 0) (l := EX t) ha).rapid (trial_gto (A := 0) (l := EX u) ha).rapid
  --> I : Integrable (fun z => gto a 0 (EX t) z.1 * gto a 0 (EX u) z.2 * g ‖z.1 - z.2‖) (volume.prod volume)
  have I2 := ((MeasurePreserving.id (volume : Measure Space)).skew_product (g := fun x y : Space => x-y) (μc := volume) (μd := volume) (by fun_prop) (.of_forall fun x => Measure.map_sub_left_eq_self _ x)).integrable_comp_of_integrable I
  --> I2 : Integrable ((fun z => gto a 0 (EX t) z.1 * gto a 0 (EX u) z.2 * g ‖z.1 - z.2‖) ∘ fun p => (id p.1, p.1 - p.2)) (volume.prod volume)
  trans ∫ x, ∫ r, mo a t x * mo a u (x-r) * g ‖r‖
  --> ⊢ JJ (fun x => g ‖x‖) (mo a t) (mo a u) = ∫ (x : Space) (r : Space), mo a t x * mo a u (x - r) * g ‖r‖
  · unfold JJ; congr 1; ext x; rw [← integral_sub_left_eq_self _ _ x]; /-> x : Space  ⊢ ∫ (x_1 : Space), mo a t x * mo a u (x - x_1) * (fun x => g ‖x‖) (x - (x - x_1)) ∂volume = ∫ (r : Space), mo a t x * mo a u (x - r) * g ‖r‖ -/ simp
  --> ⊢ ∫ (x : Space) (r : Space), mo a t x * mo a u (x - r) * g ‖r‖ = VV a ra t u
  rw [integral_integral_swap (by simpa [Function.comp_def, Function.uncurry_def, mo] using I2)]
  --> ⊢ ∫ (y : Space) (x : Space), mo a t x * mo a u (x - y) * g ‖y‖ = VV a ra t u
  trans ∫ r, ∑ i ∈ range (EX t 0+EX u 0+1), ∑ j ∈ range (EX t 1+EX u 1+1), ∑ k ∈ range (EX t 2+EX u 2+1), (cf a (EX t 0) (EX u 0) i * cf a (EX t 1) (EX u 1) j * cf a (EX t 2) (EX u 2) k) * (g ‖r‖ * gto (a/2) 0 ![i,j,k] r)
  --> ⊢ … = ∫ (r : Space), ∑ i ∈ range (EX t 0 + EX u 0 + 1), ∑ j ∈ range (EX t 1 + EX u 1 + 1), ∑ k ∈ range (EX t 2 + EX u 2 + 1), cf a (EX t 0) (EX u 0) i * cf a (EX t 1) (EX u 1) j * cf a (EX t 2) (EX u 2) k * (g ‖r‖ * gto (a / 2) 0 ![i, j, k] r)
  · congr 1; ext r
    --> r : Space  ⊢ ∫ (x : Space), mo a t x * mo a u (x - r) * g ‖r‖ = …
    simp only [integral_mul_const, mo, gp, ← prod_mul_distrib, PiLp.sub_apply]
    rw [ipc fun k x => (x^EX t k*exp (-a*x^2)) * ((x-r k)^EX u k*exp (-a*(x-r k)^2))]
    --> ⊢ (∏ k, ∫ (x : ℝ), x ^ EX t k * exp (-a * x ^ 2) * ((x - r.ofLp k) ^ EX u k * exp (-a * (x - r.ofLp k) ^ 2))) * g ‖r‖ = ∑ x ∈ range (EX t 0 + EX u 0 + 1), ∑ x_1 ∈ range (EX t 1 + EX u 1 + 1), ∑ x_2 ∈ range (EX t 2 + EX u 2 + 1), cf a (EX t 0) (EX u 0) x * cf a (EX t 1) (EX u 1) x_1 * cf a (EX t 2) (EX u 2) x_2 * (g ‖r‖ * ∏ x_3, r.ofLp x_3 ^ ![x, x_1, x_2] x_3 * exp (-(a / 2) * r.ofLp x_3 ^ 2))
    simp only [line ha, Fin.prod_univ_three]
    rw [sum_mul_sum]; simp only [sum_mul]; simp only [mul_sum, sum_mul, Matrix.cons_val]; sr
  --> ⊢ ∫ (r : Space), ∑ i ∈ range (EX t 0 + EX u 0 + 1), ∑ j ∈ range (EX t 1 + EX u 1 + 1), ∑ k ∈ range (EX t 2 + EX u 2 + 1), cf a (EX t 0) (EX u 0) i * cf a (EX t 1) (EX u 1) j * cf a (EX t 2) (EX u 2) k * (g ‖r‖ * gto (a / 2) 0 ![i, j, k] r) = VV a ra t u
  have I3 (c : ℝ) (l) := (hg.mul_rapid (trial_gto (A := 0) (l := l) h2).rapid).integrable.const_mul c
  --> I3 : ∀ (c : ℝ) (l : Fin 3 → ℕ), Integrable (fun x => c * (g ‖x‖ * gto (a / 2) 0 l x)) volume
  simp only [VV, mul_sum]
  --> ⊢ … = ∑ x ∈ range (ex t 0 + ex u 0 + 1), ∑ x_1 ∈ range (ex t 1 + ex u 1 + 1), ∑ i ∈ range (ex t 2 + ex u 2 + 1), cf a (ex t 0) (ex u 0) x * gm (a / 2) x * (cf a (ex t 1) (ex u 1) x_1 * gm (a / 2) x_1 * (cf a (ex t 2) (ex u 2) i * gm (a / 2) i * ra (x + x_1 + i)))
  rw [integral_finsetSum _ fun _ _ => integrable_finsetSum _ fun _ _ => integrable_finsetSum _ fun _ _ => I3 _ _]
  --> ⊢ ∑ i ∈ range (EX t 0 + EX u 0 + 1), ∫ (a_1 : Space), ∑ i_1 ∈ range (EX t 1 + EX u 1 + 1), ∑ i_2 ∈ range (EX t 2 + EX u 2 + 1), cf a (EX t 0) (EX u 0) i * cf a (EX t 1) (EX u 1) i_1 * cf a (EX t 2) (EX u 2) i_2 * (g ‖a_1‖ * gto (a / 2) 0 ![i, i_1, i_2] a_1) = …
  refine sc fun i _ => ?_
  --> i : ℕ;  x✝ : i < EX t 0 + EX u 0 + 1
  --> ⊢ … = ∑ x ∈ range (ex t 1 + ex u 1 + 1), ∑ i_1 ∈ range (ex t 2 + ex u 2 + 1), cf a (ex t 0) (ex u 0) i * gm (a / 2) i * (cf a (ex t 1) (ex u 1) x * gm (a / 2) x * (cf a (ex t 2) (ex u 2) i_1 * gm (a / 2) i_1 * ra (i + x + i_1)))
  rw [integral_finsetSum _ fun _ _ => integrable_finsetSum _ fun _ _ => I3 _ _]
  --> ⊢ ∑ i_1 ∈ range (EX t 1 + EX u 1 + 1), ∫ (a_1 : Space), … = …
  refine sc fun j _ => ?_
  --> j : ℕ;  x✝ : j < EX t 1 + EX u 1 + 1
  --> ⊢ ∫ (a_1 : Space), ∑ i_1 ∈ range (EX t 2 + EX u 2 + 1), cf a (EX t 0) (EX u 0) i * cf a (EX t 1) (EX u 1) j * cf a (EX t 2) (EX u 2) i_1 * (g ‖a_1‖ * gto (a / 2) 0 ![i, j, i_1] a_1) = ∑ i_1 ∈ range (ex t 2 + ex u 2 + 1), … * (cf a (ex t 1) (ex u 1) j * gm (a / 2) j * (… * ra (i + j + i_1)))
  rw [integral_finsetSum _ fun _ _ => I3 _ _]
  --> ⊢ ∑ i_1 ∈ range (EX t 2 + EX u 2 + 1), ∫ (a_1 : Space), … = …
  refine sc fun k _ => ?_
  --> k : ℕ;  x✝ : k < EX t 2 + EX u 2 + 1
  --> ⊢ ∫ (a_1 : Space), … * cf a (EX t 2) (EX u 2) k * (g ‖a_1‖ * gto (a / 2) 0 ![i, j, k] a_1) = … * (… * (cf a (ex t 2) (ex u 2) k * gm (a / 2) k * ra (i + j + k)))
  rw [integral_const_mul, rad_eq h2 g hg]
  --> ⊢ … * ((∏ k_1, gm (a / 2) (![i, j, k] k_1)) * ((∫ (r : ℝ) in Set.Ioi 0, g r * (r ^ (![i, j, k] 0 + ![i, j, k] 1 + ![i, j, k] 2 + 2) * exp (-(a / 2) * r ^ 2))) / rg (a / 2) (![i, j, k] 0 + ![i, j, k] 1 + ![i, j, k] 2 + 2))) = …
  simp only [Fin.prod_univ_three, Matrix.cons_val]
  --> ⊢ … * (gm (a / 2) i * gm (a / 2) j * gm (a / 2) k * ((∫ (r : ℝ) in Set.Ioi 0, g r * (r ^ (i + j + k + 2) * exp (-(a / 2) * r ^ 2))) / rg (a / 2) (i + j + k + 2))) = …
  by_cases e : (i+j+k)%2=0
  --> e : (i + j + k) % 2 = 0
  · rw [h _ e]; simp [EX]; /-> ⊢ cf a (ex t 0) (ex u 0) i * cf a (ex t 1) (ex u 1) j * cf a (ex t 2) (ex u 2) k * (… * ra (i + j + k)) = … -/ ring
  --> e : ¬(i + j + k) % 2 = 0
  · obtain e|e|e : i%2=1 ∨ j%2=1 ∨ k%2=1 := by omega
    all_goals simp [gm, e]
lemma mo_mul (F : Mom.Facts) {i j} (hi : i < 286) (hj : j < 286) (x) : mo (a/2) i x * mo (a/2) j x = mo a (ad i j) x := by
  simp only [mo, gp, ← prod_mul_distrib, EX]
  --> ⊢ ∏ x_1, x.ofLp x_1 ^ ex i ↑x_1 * exp (-(a / 2) * x.ofLp x_1 ^ 2) * (x.ofLp x_1 ^ ex j ↑x_1 * exp (-(a / 2) * x.ofLp x_1 ^ 2)) = ∏ k, x.ofLp k ^ ex (ad i j) ↑k * exp (-a * x.ofLp k ^ 2)
  refine prod_congr rfl fun k _ => ?_
  --> k : Fin 3;  x✝ : k ∈ univ
  --> ⊢ x.ofLp k ^ ex i ↑k * exp (-(a / 2) * x.ofLp k ^ 2) * (x.ofLp k ^ ex j ↑k * exp (-(a / 2) * x.ofLp k ^ 2)) = …
  rw [(F.1 i hi j hj).2 k k.2, mul_mul_mul_comm, ← Real.exp_add]; /-> ⊢ x.ofLp k ^ ex i ↑k * x.ofLp k ^ ex j ↑k * exp (-(a / 2) * x.ofLp k ^ 2 + -(a / 2) * x.ofLp k ^ 2) = x.ofLp k ^ (ex i ↑k + ex j ↑k) * exp (-a * x.ofLp k ^ 2) -/ ring_nf
lemma tmo (ha : 0 < a) (t) : Trial (mo a t) := trial_gto ha
def orb (a : ℝ) (n : ℕ) (c : ℕ → ℝ) (x : Space) : ℝ := ∑ p ∈ range n, c p * mo a p x
lemma torb (ha : 0 < a) (n c) : Trial (orb a n c) := by
  have := tmo ha; unfold orb; /-> this : ∀ (t : ℕ), Trial (mo a t)  ⊢ Trial fun x => ∑ p ∈ range n, c p * mo a p x -/ fun_prop
def dl (i j : ℕ) : ℝ := if i = j then 1 else 0
lemma trap_eq {N} (x : Config N) : trap ![0.023, 0.023, 0.023] x = ∑ i, 0.023^2/2*‖x i‖^2 := by
  unfold trap; refine sum_congr rfl fun i _ => ?_
  --> i : Fin N;  x✝ : i ∈ univ
  --> ⊢ ∑ k, (![23e-3, 23e-3, 23e-3] k * (x i).ofLp k) ^ 2 / 2 = 23e-3 ^ 2 / 2 * ‖x i‖ ^ 2
  simp [nsq, Fin.sum_univ_three]; /-> ⊢ (23e-3 * (x i).ofLp 0) ^ 2 / 2 + (23e-3 * (x i).ofLp 1) ^ 2 / 2 + (23e-3 * (x i).ofLp 2) ^ 2 / 2 = 23e-3 ^ 2 / 2 * ((x i).ofLp 0 ^ 2 + (x i).ofLp 1 ^ 2 + (x i).ofLp 2 ^ 2) -/ ring
def SY := (molecule 12 6 []).perturb (trap ![0.023, 0.023, 0.023])
lemma pot (x) : SY.potential x = ∑ i, 0.023^2/2*‖x i‖^2 + ∑ i, ∑ j ∈ Iio i, 1/‖x i-x j‖ := by
  simp [SY, Particles.perturb, molecule, trap_eq, coulomb, nuclearRepulsion, add_comm]
lemma mass (i) : SY.mass i = 1 := rfl
lemma reg : Regular SY := (regular_molecule _ _ _).perturb (by rw [funext trap_eq]; fun_prop) 0 fun x => by unfold trap; /-> ⊢ 0 ≤ ∑ i, ∑ k, (![23e-3, 23e-3, 23e-3] k * (x i).ofLp k) ^ 2 / 2 -/ positivity
lemma pairs {N} (f : Fin N → Fin N → ℝ) : ∑ i, ∑ j, f i j = ∑ i, f i i + ∑ i, ∑ j ∈ Iio i, (f i j + f j i) := by
  simp only [sum_add_distrib, ← filter_gt_eq_Iio, sum_filter]
  rw [sum_comm (f := fun i j => if j < i then f j i else 0)]
  simp only [← sum_add_distrib]
  refine sum_congr rfl fun i _ => ?_
  rw [← Fintype.sum_ite_eq i (f i), ← sum_add_distrib]
  refine sum_congr rfl fun j _ => ?_
  grind
lemma tri (n) (f : ℕ → ℕ → ℝ) (h : ∀ i j, f i j = f j i) : ∑ i ∈ range n, ∑ j ∈ range n, f i j = ∑ i ∈ range n, (f i i + 2*∑ j ∈ range i, f i j) := …  -- left out, as it's much like another proof
end W
end
end

-- Module Ang
def Ang.Facts : Prop :=
  (∀ «p» : ℕ, «p» < (286 : ℕ) → (((Numerics.«sh» «p») < (36 : ℕ)) ∧ (((Numerics.«an» «p») < (121 : ℕ)) ∧ ((Numerics.«lo» (Numerics.«an» «p»)) = (Numerics.«ls» (Numerics.«sh» «p»)))))) ∧
  (∀ «i» : ℕ, «i» < (121 : ℕ) → (∀ «j» : ℕ, «j» < (121 : ℕ) → (∀ «s» : ℕ, «s» < (2 : ℕ) → … (the rest restates the numerics in Lean)
section
noncomputable section
namespace W
open QM Finset Numerics
abbrev T4 := ℕ → ℕ → ℕ → ℕ → ℝ
abbrev T3 := ℕ → ℕ → ℕ → ℝ
def S4 (f : T4) := ∑ p ∈ range 286, ∑ q ∈ range 286, ∑ r ∈ range 286, ∑ s ∈ range 286, f p q r s
lemma S4c {f g : T4} (h : ∀ p < 286, ∀ q < 286, ∀ r < 286, ∀ s < 286, f p q r s = g p q r s) : S4 f = S4 g :=
  sc fun p a => sc fun q b => sc fun r c => sc fun s d => h p a q b r c s d
lemma S12 (f : T4) : S4 f = S4 fun p q r s => f q p r s := sum_comm
lemma S23 (f : T4) : S4 f = S4 fun p q r s => f p r q s := sc fun _ _ => sum_comm
lemma S34 (f : T4) : S4 f = S4 fun p q r s => f p q s r := sc fun _ _ => sc fun _ _ => sum_comm
lemma c2 {α β γ : Type} (A : Finset α) (B : Finset β) (C : Finset γ) (f : α → β → γ → ℝ) : ∑ a ∈ A, ∑ b ∈ B, ∑ c ∈ C, f a b c = ∑ c ∈ C, ∑ a ∈ A, ∑ b ∈ B, f a b c :=
  (sum_congr rfl fun _ _ => sum_comm).trans sum_comm
lemma c22 (A B C D : Finset ℕ) (f : T4) : ∑ a ∈ A, ∑ b ∈ B, ∑ c ∈ C, ∑ d ∈ D, f a b c d = ∑ c ∈ C, ∑ d ∈ D, ∑ a ∈ A, ∑ b ∈ B, f a b c d :=
  (c2 ..).trans (sum_congr rfl fun _ _ => c2 ..)
lemma S4s (A : Finset ℕ) (f : ℕ → T4) : S4 (fun p q r s => ∑ k ∈ A, f k p q r s) = ∑ k ∈ A, S4 (f k) :=
  (sc fun _ _ => sc fun _ _ => c2 ..).trans (c2 ..)
lemma S4m (a b : ℕ → ℕ → ℝ) : S4 (fun p q r s => a p q * b r s) = (∑ p ∈ range 286, ∑ q ∈ range 286, a p q) * ∑ p ∈ range 286, ∑ q ∈ range 286, b p q := by
  simp only [S4, ← mul_sum, ← sum_mul]
lemma S4a (f g : T4) : S4 (fun p q r s => f p q r s + g p q r s) = S4 f + S4 g := by simp only [S4, sum_add_distrib]
lemma S4b (f g : T4) : S4 (fun p q r s => f p q r s - g p q r s) = S4 f - S4 g := by simp only [S4, sum_sub_distrib]
lemma S4k (c : ℝ) (f : T4) : S4 (fun p q r s => c * f p q r s) = c * S4 f := by simp only [S4, mul_sum]
lemma ab {n : ℕ} {f g : ℕ → ℝ} (h : ∀ i < n, |f i| ≤ g i) : |∑ i ∈ range n, f i| ≤ ∑ i ∈ range n, g i :=
  (abs_sum_le_sum_abs _ _).trans (sum_le_sum fun i hi => h i (mem_range.1 hi))
lemma ac {n : ℕ} {f : ℕ → ℝ} {c} (h : ∀ i < n, |f i| ≤ c) : |∑ i ∈ range n, f i| ≤ n*c := by simpa using ab h
lemma am {a b c d : ℝ} (h : |a| ≤ c) (g : |b| ≤ d) : |a*b| ≤ c*d := by
  rw [abs_mul]; exact mul_le_mul h g (abs_nonneg _) ((abs_nonneg _).trans h)
lemma aw {n : ℕ} {f g : ℕ → ℝ} {c} (h : ∀ i < n, |g i| ≤ c) : |∑ i ∈ range n, f i*g i| ≤ (∑ i ∈ range n, |f i|)*c := by
  rw [sum_mul]; exact ab fun i hi => am le_rfl (h i hi)
lemma aw2 {n m : ℕ} {f g : ℕ → ℕ → ℝ} {c} (h : ∀ i < n, ∀ j < m, |g i j| ≤ c) : |∑ i ∈ range n, ∑ j ∈ range m, f i j*g i j| ≤ (∑ i ∈ range n, ∑ j ∈ range m, |f i j|)*c := by
  rw [sum_mul]; /-> ⊢ |∑ i ∈ range n, ∑ j ∈ range m, f i j * g i j| ≤ ∑ i ∈ range n, (∑ j ∈ range m, |f i j|) * c -/ exact ab fun i hi => aw (h i hi)
def PR (A G : T4) := S4 fun p q r s => A p q r s * G p q r s
lemma PRn {A B G : T4} {e K : ℝ} (h : ∀ p < 286, ∀ q < 286, ∀ r < 286, ∀ s < 286, |A p q r s - B p q r s| ≤ e) (g : ∀ p < 286, ∀ q < 286, ∀ r < 286, ∀ s < 286, |G p q r s| ≤ K) : |PR A G - PR B G| ≤ 286^4*e*K := by
  simp only [PR, ← S4b, ← sub_mul]
  --> ⊢ |S4 fun p q r s => (A p q r s - B p q r s) * G p q r s| ≤ 286 ^ 4 * e * K
  refine (ac fun p a => ac fun q b => ac fun r c => ac fun s d => am (h p a q b r c s d) (g p a q b r c s d)).trans_eq ?_
  --> ⊢ ↑286 * (↑286 * (↑286 * (↑286 * (e * K)))) = 286 ^ 4 * e * K
  push_cast; /-> ⊢ 286 * (286 * (286 * (286 * (e * K)))) = 286 ^ 4 * e * K -/ ring
lemma kde (i j) : kd i j = if i=j then 1 else 0 := by simp [kd]
lemma ks {n i : ℕ} (h : i < n) (f : ℕ → ℝ) : ∑ j ∈ range n, kd i j * f j = f i := by simp [kde, h]
lemma si {n i : ℕ} (h : i < n) (f : ℕ → ℝ) : ∑ j ∈ range n, (if i=j then f j else 0) = f i := by simp [h]
def Op (Z : ℕ → T4) : T4 := fun p q r s => ∑ k ∈ range 42, Z k (sh p) (sh q) (sh r) (sh s) * TT k (an p) (an q) (an r) (an s)
def Ob (X : T3) := Op fun k a b c d => X k (ps k a b) (ps k c d)
def Cr (X : T3) : ℕ → T4 := fun k a b c d => ∑ J ∈ range 42, RC (ls a) (ls b) (ls c) (ls d) J k * X J (ps J a c) (ps J d b)
def Bk (Z : ℕ → T4) : T3 := fun k i j => Z k (pa k i) (pb k i) (pa k j) (pb k j)
def Bd (X : T3) := ∀ k < 42, ∀ i < nb k, ∀ j < nb k, |X k i j| ≤ 100000
def WW (k M p q : ℕ) := ww k M (an p) (an q)
def CC (k M i p q : ℕ) := if ps k (sh p) (sh q) = i then WW k M p q else 0
def ct (c : ℕ → ℕ → ℝ) (k M i : ℕ) := ∑ p ∈ range 286, ∑ q ∈ range 286, CC k M i p q * c p q
def ch (y : T3) (p q : ℕ) := ∑ k ∈ range 42, ∑ M ∈ range 84, WW k M p q * y k M (ps k (sh p) (sh q))
lemma hit0 {i j m n} (h : hit i j m n = 0) (k) : TT k i j m n = 0 := by
  simp only [hit, sum_eq_zero_iff] at h
  --> h : ∀ i_1 ∈ range 2, ∀ i_2 ∈ range 2, (if mu i j i_1 = mu m n i_2 then 1 else 0) = 0
  exact sum_eq_zero fun s a => sum_eq_zero fun t b => if_neg (by simpa using h s a t b)
lemma solve {n : ℕ} {A : ℕ → ℕ → ℝ} (h : psd n fun i j => A i j - if i=j then 0.001 else 0) (c : ℕ → ℝ) : ∃ y : ℕ → ℝ, ∀ i < n, ∑ j ∈ range n, y j * A i j = c i := by
  let e (x : Fin n → ℝ) (i : ℕ) := if h : i < n then x ⟨i,h⟩ else 0
  let B : Matrix (Fin n) (Fin n) ℝ := .of fun i j => A i j
  have : Function.Injective B.mulVecLin := by
    rw [injective_iff_map_eq_zero]; intro x hx
    --> x : Fin n → ℝ;  hx : B.mulVecLin x = 0  ⊢ x = 0
    have a := quad_le h (e x)
    --> a : quad n (fun i j => if i = j then 1e-3 else 0) (e x) ≤ quad n A (e x)
    have b : quad n A (e x) = x ⬝ᵥ B.mulVecLin x := by simp [quad, sum_range, e, B, dotProduct, Matrix.mulVec, mul_sum, mul_assoc]
    rw [b, hx, quad_diagonal, dotProduct_zero] at a
    --> a : ∑ i ∈ range n, 1e-3 * e x i ^ 2 ≤ 0
    ext i
    --> i : Fin n  ⊢ x i = 0 i
    have := (sum_eq_zero_iff_of_nonneg (by intros; positivity)).1 (a.antisymm (by positivity)) i (by simp)
    --> this : 1e-3 * e x ↑i ^ 2 = 0
    norm_num [e] at this; /-> this : x i = 0 -/ exact this
  obtain ⟨x, hx⟩ := LinearMap.injective_iff_surjective.1 this fun i => c i
  --> x : Fin n → ℝ;  hx : B.mulVecLin x = fun i => c ↑i
  exact ⟨e x, fun i hi => by simpa [sum_range, e, B, dotProduct, Matrix.mulVec, mul_comm] using congrFun hx ⟨i,hi⟩⟩
variable (F : Ang.Facts) {p q r s k : ℕ}
include F
lemma anl (h : p < 286) : an p < 121 := (F.1 p h).2.1
lemma psl (hk : k < 42) (hp : p < 286) (hq : q < 286) : ps k (sh p) (sh q) < nb k := (F.2.2.1 k hk p hp q hq).1
lemma TTe (hp : p < 286) (hq : q < 286) (k r s) : TT k (an p) (an q) (an r) (an s) = ∑ M ∈ range 84, WW k M p q * WW k M r s := by
  simp only [WW, ww, sum_mul_sum, TT]; rw [← c2 (range 2) (range 2) (range 84)]
  --> ⊢ (∑ s_1 ∈ range 2, ∑ t ∈ range 2, if mu (an p) (an q) s_1 = mu (an r) (an s) t then w2 (an p) (an q) k s_1 * w2 (an r) (an s) k t else 0) = ∑ a ∈ range 2, ∑ b ∈ range 2, ∑ c ∈ range 84, (if mu (an p) (an q) a = c then w2 (an p) (an q) k a else 0) * if mu (an r) (an s) b = c then w2 (an r) (an s) k b else 0
  refine sc fun a ha => sc fun b _ => ?_
  --> a : ℕ;  ha : a < 2;  b : ℕ;  x✝ : b < 2
  --> ⊢ (if mu (an p) (an q) a = mu (an r) (an s) b then w2 (an p) (an q) k a * w2 (an r) (an s) k b else 0) = …
  simp only [ite_mul, zero_mul]; rw [si (F.2.1 _ (anl F hp) _ (anl F hq) a ha).1]; /-> ⊢ … = w2 (an p) (an q) k a * if mu (an r) (an s) b = mu (an p) (an q) a then w2 (an r) (an s) k b else 0 -/ simp [eq_comm]
lemma Wsw (hk : k < 42) (hp : p < 286) (hq : q < 286) (M) : WW k M q p = sg k * WW k M p q := by
  simp only [WW, ww, mul_sum]; refine sc fun a ha => ?_
  --> a : ℕ;  ha : a < 2
  --> ⊢ (if mu (an q) (an p) a = M then w2 (an q) (an p) k a else 0) = sg k * if mu (an p) (an q) a = M then w2 (an p) (an q) k a else 0
  obtain ⟨-, h, g⟩ := F.2.1 _ (anl F hp) _ (anl F hq) a ha
  --> h : mu (an p) (an q) a = mu (an q) (an p) a
  --> g : ∀ k < 42, w2 (an q) (an p) k a = sg k * w2 (an p) (an q) k a
  rw [h, g k hk]; /-> ⊢ (if mu (an q) (an p) a = M then sg k * w2 (an p) (an q) k a else 0) = sg k * if mu (an q) (an p) a = M then w2 (an p) (an q) k a else 0 -/ simp
lemma Wv (hk : k < 42) (hp : p < 286) (hq : q < 286) : (pa k (ps k (sh p) (sh q)) = sh p ∧ pb k (ps k (sh p) (sh q)) = sh q) ∨ ∀ M, WW k M p q = 0 :=
  (F.2.2.1 k hk p hp q hq).2.imp id fun h M => by unfold WW ww; /-> ⊢ (∑ s ∈ range 2, if mu (an p) (an q) s = M then w2 (an p) (an q) k s else 0) = 0 -/ exact sum_eq_zero fun a ha => by simp [h a (mem_range.1 ha)]
lemma W0 {M} (hk : k < 42) (hM : M < 84) (h : vM k M = 0) (hp : p < 286) (hq : q < 286) : WW k M p q = 0 :=
  (F.2.2.2.2.2.2.2.1 k hk M hM _ (anl F hp) _ (anl F hq)).resolve_left (by simp [h])
lemma PRb (Z G) : PR (Ob (Bk Z)) G = PR (Op Z) G := by
  refine S4c fun p hp q hq r hr s hs => congrArg (· * _) (sc fun k hk => ?_)
  --> p : ℕ;  hp : p < 286;  q : ℕ;  hq : q < 286;  r : ℕ;  hr : r < 286;  s : ℕ;  hs : s < 286;  k : ℕ
  --> hk : k < 42
  --> ⊢ (fun k a b c d => Bk Z k (ps k a b) (ps k c d)) k (sh p) (sh q) (sh r) (sh s) * TT k (an p) (an q) (an r) (an s) = Z k (sh p) (sh q) (sh r) (sh s) * TT k (an p) (an q) (an r) (an s)
  rcases Wv F hk hp hq with a|a <;> rcases Wv F hk hr hs with b|b <;> simp only [Bk, TTe F hp hq, a, b, mul_zero, zero_mul, sum_const_zero]
lemma PR34 (Z G) : PR (Op Z) (fun p q r s => G p q s r) = PR (Op fun k a b c d => sg k * Z k a b d c) G := by
  refine (S34 _).trans (S4c fun p hp q hq r hr s hs => congrArg (· * _) (sc fun k hk => ?_))
  --> p : ℕ;  hp : p < 286;  q : ℕ;  hq : q < 286;  r : ℕ;  hr : r < 286;  s : ℕ;  hs : s < 286;  k : ℕ
  --> hk : k < 42
  --> ⊢ Z k (sh p) (sh q) (sh s) (sh r) * TT k (an p) (an q) (an s) (an r) = (fun k a b c d => sg k * Z k a b d c) k (sh p) (sh q) (sh r) (sh s) * TT k (an p) (an q) (an r) (an s)
  simp only [TTe F hp hq, Wsw F hk hr hs, mul_sum]; /-> ⊢ ∑ i ∈ range 84, Z k (sh p) (sh q) (sh s) (sh r) * (WW k i p q * (sg k * WW k i r s)) = ∑ i ∈ range 84, sg k * Z k (sh p) (sh q) (sh s) (sh r) * (WW k i p q * WW k i r s) -/ sr
lemma PRf (Z G) : PR (Op Z) (fun p q r s => G q p s r) = PR (Op fun k a b c d => Z k b a d c) G := by
  refine ((S34 _).trans (S12 _)).trans (S4c fun p hp q hq r hr s hs => congrArg (· * _) (sc fun k hk => ?_))
  --> p : ℕ;  hp : p < 286;  q : ℕ;  hq : q < 286;  r : ℕ;  hr : r < 286;  s : ℕ;  hs : s < 286;  k : ℕ
  --> hk : k < 42
  --> ⊢ Z k (sh q) (sh p) (sh s) (sh r) * TT k (an q) (an p) (an s) (an r) = (fun k a b c d => Z k b a d c) k (sh p) (sh q) (sh r) (sh s) * TT k (an p) (an q) (an r) (an s)
  rw [TTe F hp hq, TTe F hq hp]; congr 1; refine sc fun M _ => ?_
  --> M : ℕ;  x✝ : M < 84  ⊢ WW k M q p * WW k M s r = WW k M p q * WW k M r s
  rw [Wsw F hk hr hs, Wsw F hk hp hq, mul_mul_mul_comm, (F.2.2.2.1 k hk).1, one_mul]
lemma cross {X} (h : Bd X) : ∀ p < 286, ∀ q < 286, ∀ r < 286, ∀ s < 286, |Ob X p r s q - Op (Cr X) p q r s| ≤ 1e-20 := by
  intro p hp q hq r hr s hs
  --> p : ℕ;  hp : p < 286;  q : ℕ;  hq : q < 286;  r : ℕ;  hr : r < 286;  s : ℕ;  hs : s < 286
  rcases F.2.2.2.2.1 _ (anl F hp) _ (anl F hq) _ (anl F hr) _ (anl F hs) with a|a
  --> a : hit (an p) (an q) (an r) (an s) + hit (an p) (an r) (an s) (an q) = 0
  · rw [Nat.add_eq_zero_iff] at a
    --> a : hit (an p) (an q) (an r) (an s) = 0 ∧ hit (an p) (an r) (an s) (an q) = 0
    simp only [Ob, Op, hit0 a.1, hit0 a.2]; /-> ⊢ |∑ x ∈ range 42, X x (ps x (sh p) (sh r)) (ps x (sh s) (sh q)) * 0 - ∑ x ∈ range 42, Cr X x (sh p) (sh q) (sh r) (sh s) * 0| ≤ 1e-20 -/ norm_num
  --> a : cerr (an p) (an q) (an r) (an s) ≤ 1e-25
  have z {k p q r s} (hk : k < 42) (hp : p < 286) (hq : q < 286) (hr : r < 286) (hs : s < 286) (h : vk k (lo (an p)) (lo (an q)) * vk k (lo (an r)) (lo (an s)) = 0) : TT k (an p) (an q) (an r) (an s) = 0 := by
    rw [TTe F hp hq]; refine sum_eq_zero fun M hM => ?_
    --> M : ℕ;  hM : M ∈ range 84  ⊢ WW k M p q * WW k M r s = 0
    have H := F.2.2.2.2.2.2.2.1 k hk M (mem_range.1 hM)
    --> H : ∀ i < 121, ∀ j < 121, vM k M * vk k (lo i) (lo j) ≠ 0 ∨ ww k M i j = 0
    exact mul_eq_zero.2 ((mul_eq_zero.1 h).imp (fun h => (H _ (anl F hp) _ (anl F hq)).resolve_left (by simp [h])) fun h => (H _ (anl F hr) _ (anl F hs)).resolve_left (by simp [h]))
  have e : cerr (an p) (an q) (an r) (an s) = ∑ J ∈ range 42, |TT J (an p) (an r) (an s) (an q) - ∑ k ∈ range 42, RC (lo (an p)) (lo (an q)) (lo (an r)) (lo (an s)) J k * TT k (an p) (an q) (an r) (an s)| := by
    simp only [cerr]; refine sc fun J hJ => ?_
    --> J : ℕ;  hJ : J < 42
    --> ⊢ (if vk J (lo (an p)) (lo (an r)) * vk J (lo (an s)) (lo (an q)) = 0 then 0 else |TT J (an p) (an r) (an s) (an q) - ∑ x ∈ range 42, RC (lo (an p)) (lo (an q)) (lo (an r)) (lo (an s)) J x * if vk x (lo (an p)) (lo (an q)) * vk x (lo (an r)) (lo (an s)) = 0 then 0 else TT x (an p) (an q) (an r) (an s)|) = …
    split_ifs with y
    --> y : vk J (lo (an p)) (lo (an r)) * vk J (lo (an s)) (lo (an q)) = 0
    --> ⊢ 0 = |TT J (an p) (an r) (an s) (an q) - ∑ k ∈ range 42, RC (lo (an p)) (lo (an q)) (lo (an r)) (lo (an s)) J k * TT k (an p) (an q) (an r) (an s)|
    · simp only [z hJ hp hr hs hq y, RC, y, zero_mul, if_true, sum_const_zero, sub_self, abs_zero]
    --> y : ¬vk J (lo (an p)) (lo (an r)) * vk J (lo (an s)) (lo (an q)) = 0
    --> ⊢ |TT J (an p) (an r) (an s) (an q) - ∑ x ∈ range 42, RC (lo (an p)) (lo (an q)) (lo (an r)) (lo (an s)) J x * if vk x (lo (an p)) (lo (an q)) * vk x (lo (an r)) (lo (an s)) = 0 then 0 else TT x (an p) (an q) (an r) (an s)| = |TT J (an p) (an r) (an s) (an q) - ∑ k ∈ range 42, RC (lo (an p)) (lo (an q)) (lo (an r)) (lo (an s)) J k * TT k (an p) (an q) (an r) (an s)|
    · congr 2; /-> ⊢ (∑ x ∈ range 42, …) = … -/ exact sc fun k hk => congrArg _ (ite_eq_right_iff.2 fun y => (z hk hp hq hr hs y).symm)
  simp only [e, (F.1 _ hp).2.2, (F.1 _ hq).2.2, (F.1 _ hr).2.2, (F.1 _ hs).2.2] at a
  --> a : ∑ x ∈ range 42, |TT x (an p) (an r) (an s) (an q) - ∑ x_1 ∈ range 42, RC (ls (sh p)) (ls (sh q)) (ls (sh r)) (ls (sh s)) x x_1 * TT x_1 (an p) (an q) (an r) (an s)| ≤ 1e-25
  refine le_of_eq_of_le ?_ ((aw fun J hJ => h J hJ _ (psl F hJ hp hr) _ (psl F hJ hs hq)).trans ((mul_le_mul_of_nonneg_right a (by norm_num)).trans (by norm_num)))
  --> ⊢ |Ob X p r s q - Op (Cr X) p q r s| = |∑ i ∈ range 42, (TT i (an p) (an r) (an s) (an q) - ∑ x ∈ range 42, RC (ls (sh p)) (ls (sh q)) (ls (sh r)) (ls (sh s)) i x * TT x (an p) (an q) (an r) (an s)) * X i (ps i (sh p) (sh r)) (ps i (sh s) (sh q))|
  simp only [Ob, Op, Cr, sub_mul, sum_sub_distrib, sum_mul]; congr 2
  --> ⊢ ∑ x ∈ range 42, X x (ps x (sh p) (sh r)) (ps x (sh s) (sh q)) * TT x (an p) (an r) (an s) (an q) = ∑ x ∈ range 42, TT x (an p) (an r) (an s) (an q) * X x (ps x (sh p) (sh r)) (ps x (sh s) (sh q))
  · sr
  --> ⊢ ∑ k ∈ range 42, ∑ i ∈ range 42, RC (ls (sh p)) (ls (sh q)) (ls (sh r)) (ls (sh s)) i k * … * TT k (an p) (an q) (an r) (an s) = ∑ x ∈ range 42, ∑ i ∈ range 42, RC (ls (sh p)) (ls (sh q)) (ls (sh r)) (ls (sh s)) x i * TT i (an p) (an q) (an r) (an s) * X x (ps x (sh p) (sh r)) (ps x (sh s) (sh q))
  · rw [sum_comm]; /-> ⊢ ∑ y ∈ range 42, ∑ x ∈ range 42, RC (ls (sh p)) (ls (sh q)) (ls (sh r)) (ls (sh s)) y x * X y (ps y (sh p) (sh r)) (ps y (sh s) (sh q)) * TT x (an p) (an q) (an r) (an s) = … -/ sr
lemma Obq (X) (c : ℕ → ℕ → ℝ) : PR (Ob X) (fun p q r s => c p q * c r s) = ∑ k ∈ range 42, ∑ M ∈ range 84, quad (nb k) (X k) (ct c k M) := by
  have e (k M i j) : ct c k M i*X k i j*ct c k M j = S4 fun p q r s => X k i j*((CC k M i p q*c p q)*(CC k M j r s*c r s)) := by
    rw [S4k, S4m (fun p q => CC k M i p q*c p q) (fun p q => CC k M j p q*c p q)]; unfold ct; /-> ⊢ (∑ p ∈ range 286, ∑ q ∈ range 286, CC k M i p q * c p q) * X k i j * ∑ p ∈ range 286, ∑ q ∈ range 286, CC k M j p q * c p q = X k i j * ((∑ p ∈ range 286, ∑ q ∈ range 286, CC k M i p q * c p q) * ∑ p ∈ range 286, ∑ q ∈ range 286, CC k M j p q * c p q) -/ ring
  simp only [quad, e, ← S4s]
  --> ⊢ … = S4 fun p q r s => ∑ k ∈ range 42, ∑ k_1 ∈ range 84, ∑ k_2 ∈ range (nb k), ∑ k_3 ∈ range (nb k), X k k_2 k_3 * (CC k k_1 k_2 p q * c p q * (CC k k_1 k_3 r s * c r s))
  refine S4c fun p hp q hq r hr s hs => ?_
  --> p : ℕ;  hp : p < 286;  q : ℕ;  hq : q < 286;  r : ℕ;  hr : r < 286;  s : ℕ;  hs : s < 286
  --> ⊢ Ob X p q r s * (fun p q r s => c p q * c r s) p q r s = …
  simp only [Ob, Op, TTe F hp hq, mul_sum, sum_mul]; refine sc fun k hk => sc fun M _ => ?_
  --> k : ℕ;  hk : k < 42;  M : ℕ;  x✝ : M < 84
  --> ⊢ X k (ps k (sh p) (sh q)) (ps k (sh r) (sh s)) * (WW k M p q * WW k M r s) * (c p q * c r s) = ∑ k_1 ∈ range (nb k), ∑ k_2 ∈ range (nb k), X k k_1 k_2 * (CC k M k_1 p q * c p q * (CC k M k_2 r s * c r s))
  simp only [CC, ite_mul, mul_ite, zero_mul, mul_zero, si (psl F hk hp hq), si (psl F hk hr hs)]; /-> ⊢ … = X k (ps k (sh p) (sh q)) (ps k (sh r) (sh s)) * (WW k M p q * c p q * (WW k M r s * c r s)) -/ ring
lemma chc (y c) : ∑ p ∈ range 286, ∑ q ∈ range 286, ch y p q * c p q = ∑ k ∈ range 42, ∑ M ∈ range 84, ∑ i ∈ range (nb k), y k M i * ct c k M i := by
  simp only [ch, ct, sum_mul, mul_sum]; rw [c22]; refine sc fun k hk => sc fun M _ => .trans ?_ (c2 ..)
  --> k : ℕ;  hk : k < 42;  M : ℕ;  x✝ : M < 84
  --> ⊢ ∑ a ∈ range 286, ∑ b ∈ range 286, WW k M a b * y k M (ps k (sh a) (sh b)) * c a b = ∑ a ∈ range 286, ∑ b ∈ range 286, ∑ c_1 ∈ range (nb k), y k M c_1 * (CC k M c_1 a b * c a b)
  refine sc fun p hp => sc fun q hq => ?_
  --> p : ℕ;  hp : p < 286;  q : ℕ;  hq : q < 286
  --> ⊢ WW k M p q * y k M (ps k (sh p) (sh q)) * c p q = ∑ c_1 ∈ range (nb k), y k M c_1 * (CC k M c_1 p q * c p q)
  simp only [CC, ite_mul, mul_ite, zero_mul, mul_zero, si (psl F hk hp hq)]; /-> ⊢ WW k M p q * y k M (ps k (sh p) (sh q)) * c p q = y k M (ps k (sh p) (sh q)) * (WW k M p q * c p q) -/ ring
lemma shell {a} (h : a < 36) (f : ℕ → ℕ → ℝ) : ∑ p ∈ range 286, kd (sh p) a * f (sh p) (an p) = ∑ m ∈ range (2*ls a+1), f a (ls a*ls a+m) := by
  obtain ⟨A, B⟩ := F.2.2.2.2.2.2.2.2.2.1 a h
  --> A : ∀ m < 2 * ls a + 1, ls a * ls a + m < 121 ∧ lo (ls a * ls a + m) = ls a
  --> B : ∀ i < 121, ∑ p ∈ range 286, kd (sh p) a * kd (an p) i = ∑ m ∈ range (2 * ls a + 1), kd (ls a * ls a + m) i
  have := sc fun i hi => congrArg (· * f a i) (B i hi)
  --> this : ∑ i ∈ range 121, (∑ p ∈ range 286, kd (sh p) a * kd (an p) i) * f a i = ∑ i ∈ range 121, (∑ m ∈ range (2 * ls a + 1), kd (ls a * ls a + m) i) * f a i
  simp only [sum_mul] at this
  --> this : ∑ x ∈ range 121, ∑ i ∈ range 286, kd (sh i) a * kd (an i) x * f a x = ∑ x ∈ range 121, ∑ i ∈ range (2 * ls a + 1), kd (ls a * ls a + i) x * f a x
  refine .trans (sc fun p hp => ?_) ((sum_comm.trans (this.trans sum_comm)).trans (sc fun m hm => ks (A m hm).1 _))
  --> p : ℕ;  hp : p < 286
  --> ⊢ kd (sh p) a * f (sh p) (an p) = ∑ y ∈ range 121, kd (sh p) a * kd (an p) y * f a y
  simp only [mul_assoc, ← mul_sum, ks (anl F hp)]; rw [kde]; /-> ⊢ (if sh p = a then 1 else 0) * f (sh p) (an p) = (if sh p = a then 1 else 0) * f a (an p) -/ split_ifs with e <;> simp [e]
lemma ct0 {M} (hk : k < 42) (hM : M < 84) (h : vM k M = 0) (c i) : ct c k M i = 0 :=
  sum_eq_zero fun p hp => sum_eq_zero fun q hq => by simp [CC, W0 F hk hM h (mem_range.1 hp) (mem_range.1 hq)]
lemma ctch {y : T3} {N : ℝ} (hy : ∀ k < 42, ∀ M < 84, ∀ i, |y k M i| ≤ N) {M i} (hk : k < 42) (hM : M < 84) (hi : i < nb k) (v : vM k M ≠ 0) : |ct (ch y) k M i - y k M i| ≤ 1e-25*N := by
  obtain ⟨e, ha, hb⟩ := (F.2.2.2.1 k hk).2.2 i hi
  --> e : ps k (pa k i) (pb k i) = i;  ha : pa k i < 36;  hb : pb k i < 36
  have o := (F.2.2.2.2.2.2.2.2.2.2.1 k hk M hM i hi).resolve_left v
  --> o : oe k M (ls (pa k i)) (ls (pb k i)) ≤ 1e-25
  have N0 := (abs_nonneg _).trans (hy k hk M hM 0)
  --> N0 : 0 ≤ N
  rw [oe] at o; split at o
  --> h✝ : vM k M * vk k (ls (pa k i)) (ls (pb k i)) = 0;  o : 1 ≤ 1e-25
  · norm_num at o
  --> h✝ : ¬vM k M * vk k (ls (pa k i)) (ls (pb k i)) = 0
  --> o : ∑ J ∈ range 42, ∑ N ∈ range 84, |(if vM J N * vk J (ls (pa k i)) (ls (pb k i)) = 0 then 0 else gram (ls (pa k i)) (ls (pb k i)) k M J N) - kd k J * kd M N| ≤ 1e-25
  refine le_of_eq_of_le ?_ ((aw2 fun J hJ L hL => hy J hJ L hL (ps J (pa k i) (pb k i))).trans (mul_le_mul_of_nonneg_right (o.trans (by norm_num)) N0))
  --> ⊢ |ct (ch y) k M i - y k M i| = |∑ i_1 ∈ range 42, ∑ j ∈ range 84, ((if vM i_1 j * vk i_1 (ls (pa k i)) (ls (pb k i)) = 0 then 0 else gram (ls (pa k i)) (ls (pb k i)) k M i_1 j) - kd k i_1 * kd M j) * y i_1 j (ps i_1 (pa k i) (pb k i))|
  simp only [sub_mul, sum_sub_distrib]; congr 2; swap
  --> ⊢ y k M i = ∑ x ∈ range 42, ∑ x_1 ∈ range 84, kd k x * kd M x_1 * y x x_1 (ps x (pa k i) (pb k i))
  · simp only [mul_assoc, ← mul_sum, ks hk, ks hM, e]
  --> ⊢ ct (ch y) k M i = ∑ x ∈ range 42, ∑ x_1 ∈ range 84, (if vM x x_1 * vk x (ls (pa k i)) (ls (pb k i)) = 0 then 0 else gram (ls (pa k i)) (ls (pb k i)) k M x x_1) * y x x_1 (ps x (pa k i) (pb k i))
  let f (a u b w : ℕ) := ww k M u w * ∑ J ∈ range 42, ∑ L ∈ range 84, ww J L u w * y J L (ps J a b)
  trans ∑ p ∈ range 286, kd (sh p) (pa k i) * ∑ q ∈ range 286, kd (sh q) (pb k i) * f (sh p) (an p) (sh q) (an q)
  --> ⊢ ct (ch y) k M i = ∑ p ∈ range 286, kd (sh p) (pa k i) * ∑ q ∈ range 286, kd (sh q) (pb k i) * f (sh p) (an p) (sh q) (an q)
  · refine sc fun p hp => ?_; rw [mul_sum]; refine sc fun q hq => ?_
    --> p : ℕ;  hp : p < 286;  q : ℕ;  hq : q < 286
    --> ⊢ CC k M i p q * ch y p q = kd (sh p) (pa k i) * (kd (sh q) (pb k i) * f (sh p) (an p) (sh q) (an q))
    change _ = _ * (_ * (WW k M p q * ch y p q))
    --> ⊢ CC k M i p q * ch y p q = kd (sh p) (pa k i) * (kd (sh q) (pb k i) * (WW k M p q * ch y p q))
    simp only [CC, kde]
    --> ⊢ (if ps k (sh p) (sh q) = i then WW k M p q else 0) * ch y p q = (if sh p = pa k i then 1 else 0) * ((if sh q = pb k i then 1 else 0) * (WW k M p q * ch y p q))
    rcases Wv F hk hp hq with a|a
    --> a : pa k (ps k (sh p) (sh q)) = sh p ∧ pb k (ps k (sh p) (sh q)) = sh q
    · clear o hy F f; grind
    --> a : ∀ (M : ℕ), WW k M p q = 0
    · simp [a]
  --> ⊢ ∑ p ∈ range 286, kd (sh p) (pa k i) * ∑ q ∈ range 286, kd (sh q) (pb k i) * f (sh p) (an p) (sh q) (an q) = …
  simp only [shell F hb]
  --> ⊢ ∑ x ∈ range 286, kd (sh x) (pa k i) * ∑ m ∈ range (2 * ls (pb k i) + 1), f (sh x) (an x) (pb k i) (ls (pb k i) * ls (pb k i) + m) = …
  rw [shell F ha fun a u => ∑ m ∈ range (2*ls (pb k i)+1), f a u (pb k i) (ls (pb k i)*ls (pb k i)+m)]
  --> ⊢ ∑ m ∈ range (2 * ls (pa k i) + 1), ∑ m_1 ∈ range (2 * ls (pb k i) + 1), f (pa k i) (ls (pa k i) * ls (pa k i) + m) (pb k i) (ls (pb k i) * ls (pb k i) + m_1) = …
  simp only [f, mul_sum]; rw [c22]; refine sc fun J hJ => sc fun L hL => ?_
  --> J : ℕ;  hJ : J < 42;  L : ℕ;  hL : L < 84
  --> ⊢ ∑ a ∈ range (2 * ls (pa k i) + 1), ∑ b ∈ range (2 * ls (pb k i) + 1), ww k M (ls (pa k i) * ls (pa k i) + a) (ls (pb k i) * ls (pb k i) + b) * (ww J L (ls (pa k i) * ls (pa k i) + a) (ls (pb k i) * ls (pb k i) + b) * y J L (ps J (pa k i) (pb k i))) = (if vM J L * vk J (ls (pa k i)) (ls (pb k i)) = 0 then 0 else gram (ls (pa k i)) (ls (pb k i)) k M J L) * y J L (ps J (pa k i) (pb k i))
  split_ifs with z
  --> z : vM J L * vk J (ls (pa k i)) (ls (pb k i)) = 0  ⊢ … = 0 * y J L (ps J (pa k i) (pb k i))
  · rw [zero_mul]; refine sum_eq_zero fun m hm => sum_eq_zero fun n hn => ?_
    --> m : ℕ;  hm : m ∈ range (2 * ls (pa k i) + 1);  n : ℕ;  hn : n ∈ range (2 * ls (pb k i) + 1)
    --> ⊢ ww k M (ls (pa k i) * ls (pa k i) + m) (ls (pb k i) * ls (pb k i) + n) * (ww J L (ls (pa k i) * ls (pa k i) + m) (ls (pb k i) * ls (pb k i) + n) * y J L (ps J (pa k i) (pb k i))) = 0
    have A := (F.2.2.2.2.2.2.2.2.2.1 _ ha).1 m (mem_range.1 hm)
    --> A : ls (pa k i) * ls (pa k i) + m < 121 ∧ lo (ls (pa k i) * ls (pa k i) + m) = ls (pa k i)
    have B := (F.2.2.2.2.2.2.2.2.2.1 _ hb).1 n (mem_range.1 hn)
    --> B : ls (pb k i) * ls (pb k i) + n < 121 ∧ lo (ls (pb k i) * ls (pb k i) + n) = ls (pb k i)
    rw [(F.2.2.2.2.2.2.2.1 J hJ L hL _ A.1 _ B.1).resolve_left (by rw [A.2, B.2]; exact not_not.2 z)]; /-> ⊢ … * (0 * y J L (ps J (pa k i) (pb k i))) = 0 -/ simp
  --> z : ¬vM J L * vk J (ls (pa k i)) (ls (pb k i)) = 0  ⊢ … = … * y J L (ps J (pa k i) (pb k i))
  · simp only [gram, sum_mul, mul_assoc]
theorem baz {Mt : T4} {Z : ℕ → T4} {Mb R : T3} (hZ : Bd (Bk Z))
    (hM : ∀ p < 286, ∀ q < 286, ∀ r < 286, ∀ s < 286, |Mt p q r s - Op Z p q r s| ≤ 1.1e-14)
    (hb : ∀ k, ∀ i < nb k, ∀ j < nb k, Mb k i j = Bk Z k i j + if i=j then 0.01 else 0)
    (h1 : ∀ k < 42, psd (nb k) fun i j => Mb k i j - if i=j then 0.001 else 0)
    (h2 : ∀ k < 42, psd (nb k) fun a b => Mb k a b - ∑ i ∈ range (nb k), ∑ j ∈ range (nb k), Mb k i a * R k i j * Mb k j b) (c : ℕ → ℕ → ℝ) :
    ∃ χ : ℕ → ℕ → ℝ, PR (Ob R) (fun p q r s => c p q*c r s) ≤ 2*∑ p ∈ range 286, ∑ q ∈ range 286, χ p q*c p q - PR Mt fun p q r s => χ p q*χ r s := by
  have : ∀ k < 42, ∀ M < 84, ∃ y : ℕ → ℝ, (∀ i < nb k, ∑ j ∈ range (nb k), y j*Mb k i j = ct c k M i) ∧ (vM k M = 0 → y = 0) ∧ ∀ i, ¬ i < nb k → y i = 0 := by
    intro k hk M hM
    --> k : ℕ;  hk : k < 42;  M : ℕ;  hM : M < 84
    by_cases v : vM k M = 0
    --> v : vM k M = 0
    · exact ⟨0, by simp [ct0 F hk hM v]⟩
    --> v : ¬vM k M = 0
    obtain ⟨y, h⟩ := solve (h1 k hk) (ct c k M)
    --> y : ℕ → ℝ;  h : ∀ i < nb k, ∑ j ∈ range (nb k), y j * Mb k i j = ct c k M i
    exact ⟨fun i => if i < nb k then y i else 0, fun i hi => .trans (sc fun j hj => by simp [hj]) (h i hi), by simp [v], fun i h => if_neg h⟩
  choose! y y1 y2 y3 using this
  --> y : ℕ → ℕ → ℕ → ℝ
  --> y1 : ∀ k < 42, ∀ M < 84, ∀ i < nb k, ∑ j ∈ range (nb k), y k M j * Mb k i j = ct c k M i
  --> y2 : ∀ k < 42, ∀ M < 84, vM k M = 0 → y k M = 0
  --> y3 : ∀ k < 42, ∀ M < 84, ∀ (i : ℕ), ¬i < nb k → y k M i = 0
  obtain ⟨N, N0, hN⟩ : ∃ N : ℝ, 0 ≤ N ∧ N^2 = ∑ k ∈ range 42, ∑ M ∈ range 84, ∑ i ∈ range (nb k), y k M i^2 := ⟨_, Real.sqrt_nonneg _, Real.sq_sqrt (by positivity)⟩
  have hy : ∀ k < 42, ∀ M < 84, ∀ i, |y k M i| ≤ N := by
    intro k hk M hM i
    --> k : ℕ;  hk : k < 42;  M : ℕ;  hM : M < 84;  i : ℕ
    by_cases hi : i < nb k; swap
    --> hi : ¬i < nb k
    · simpa [y3 k hk M hM i hi]
    --> hi : i < nb k
    refine abs_le_of_sq_le_sq ?_ N0; rw [hN]
    --> ⊢ y k M i ^ 2 ≤ ∑ k ∈ range 42, ∑ M ∈ range 84, ∑ i ∈ range (nb k), y k M i ^ 2
    refine le_trans ?_ (single_le_sum (by intros; positivity) (mem_range.2 hk))
    --> ⊢ y k M i ^ 2 ≤ ∑ M ∈ range 84, ∑ i ∈ range (nb k), y k M i ^ 2
    refine le_trans ?_ (single_le_sum (by intros; positivity) (mem_range.2 hM))
    --> ⊢ y k M i ^ 2 ≤ ∑ i ∈ range (nb k), y k M i ^ 2
    exact single_le_sum (f := fun i => y k M i^2) (by intros; positivity) (mem_range.2 hi)
  have hc (p) (hp : p < 286) (q) (hq : q < 286) : |ch y p q| ≤ 10*N :=
    (aw2 fun k hk M hM => hy k hk M hM _).trans (mul_le_mul_of_nonneg_right (F.2.2.2.2.2.2.2.2.1 _ (anl F hp) _ (anl F hq)) N0)
  have A := (abs_le.1 (PRn hM fun p hp q hq r hr s hs => am (hc p hp q hq) (hc r hr s hs))).2
  --> A : ((PR Mt fun p q r s => ch y p q * ch y r s) - PR (Op Z) fun p q r s => ch y p q * ch y r s) ≤ 286 ^ 4 * 11e-15 * (10 * N * (10 * N))
  rw [← PRb F, Obq F] at A
  --> A : … - ∑ k ∈ range 42, ∑ M ∈ range 84, quad (nb k) (Bk Z k) (ct (ch y) k M) ≤ …
  refine ⟨ch y, ?_⟩; rw [chc F, Obq F]
  --> ⊢ ∑ k ∈ range 42, ∑ M ∈ range 84, quad (nb k) (R k) (ct c k M) ≤ 2 * ∑ k ∈ range 42, ∑ M ∈ range 84, ∑ i ∈ range (nb k), y k M i * ct c k M i - PR Mt fun p q r s => ch y p q * ch y r s
  have B : ∀ k < 42, ∀ M < 84, quad (nb k) (R k) (ct c k M) + quad (nb k) (Bk Z k) (ct (ch y) k M) + 0.01*∑ i ∈ range (nb k), y k M i^2 ≤ 2*∑ i ∈ range (nb k), y k M i*ct c k M i + 1e-10*N^2 := by
    intro k hk M hM
    --> k : ℕ;  hk : k < 42;  M : ℕ;  hM : M < 84
    have Y := y1 k hk M hM
    --> Y : ∀ i < nb k, ∑ j ∈ range (nb k), y k M j * Mb k i j = ct c k M i
    have a : quad (nb k) (R k) (ct c k M) ≤ quad (nb k) (Mb k) (y k M) := by
      refine le_of_eq_of_le (.trans ?_ (quad_conj (range (nb k)) (fun a i => Mb k i a) (y k M))) (quad_le (h2 k hk) _)
      --> ⊢ quad (nb k) (R k) (ct c k M) = quad (nb k) (R k) fun i => ∑ a ∈ range (nb k), y k M a * Mb k i a
      exact sc fun i hi => sc fun j hj => by simp only [Y i hi, Y j hj]
    have b : ∑ i ∈ range (nb k), y k M i*ct c k M i = quad (nb k) (Mb k) (y k M) := sc fun i hi => by rw [← Y i hi, mul_sum]; /-> i : ℕ;  hi : i < nb k  ⊢ ∑ i_1 ∈ range (nb k), y k M i * (y k M i_1 * Mb k i i_1) = ∑ j ∈ range (nb k), y k M i * Mb k i j * y k M j -/ sr
    have d := quad_congr (hb k) (y k M)
    --> d : quad (nb k) (Mb k) (y k M) = quad (nb k) (fun i j => Bk Z k i j + if i = j then 1e-2 else 0) (y k M)
    rw [quad_add, quad_diagonal, ← mul_sum] at d
    --> d : quad (nb k) (Mb k) (y k M) = quad (nb k) (Bk Z k) (y k M) + 1e-2 * ∑ i ∈ range (nb k), y k M i ^ 2
    have e (i) (hi : i < nb k) : |ct (ch y) k M i - y k M i| ≤ 1e-25*N := by
      by_cases v : vM k M = 0
      --> v : vM k M = 0
      · simp [ct0 F hk hM v, y2 k hk M hM v]; /-> ⊢ 0 ≤ 1e-25 * N -/ positivity
      --> v : ¬vM k M = 0
      exact ctch F hy hk hM hi v
    have f : |quad (nb k) (Bk Z k) (ct (ch y) k M) - quad (nb k) (Bk Z k) (y k M)| ≤ nb k*(nb k*(3e-20*N^2)) := by
      simp only [quad, ← sum_sub_distrib]; refine ac fun i hi => ac fun j hj => ?_
      --> i : ℕ;  hi : i < nb k;  j : ℕ;  hj : j < nb k
      --> ⊢ |ct (ch y) k M i * Bk Z k i j * ct (ch y) k M j - y k M i * Bk Z k i j * y k M j| ≤ 3e-20 * N ^ 2
      have u := (abs_le.1 (am (hZ k hk i hi j hj) (am (e i hi) (e j hj))))
      --> u : -(100000 * (1e-25 * N * (1e-25 * N))) ≤ Bk Z k i j * ((ct (ch y) k M i - y k M i) * (ct (ch y) k M j - y k M j)) ∧ Bk Z k i j * ((ct (ch y) k M i - y k M i) * (ct (ch y) k M j - y k M j)) ≤ 100000 * (1e-25 * N * (1e-25 * N))
      have v := (abs_le.1 (am (hZ k hk i hi j hj) (am (e i hi) (hy k hk M hM j))))
      --> v : -(100000 * (1e-25 * N * N)) ≤ Bk Z k i j * ((ct (ch y) k M i - y k M i) * y k M j) ∧ Bk Z k i j * ((ct (ch y) k M i - y k M i) * y k M j) ≤ 100000 * (1e-25 * N * N)
      have w := (abs_le.1 (am (hZ k hk i hi j hj) (am (hy k hk M hM i) (e j hj))))
      --> w : -(100000 * (N * (1e-25 * N))) ≤ Bk Z k i j * (y k M i * (ct (ch y) k M j - y k M j)) ∧ Bk Z k i j * (y k M i * (ct (ch y) k M j - y k M j)) ≤ 100000 * (N * (1e-25 * N))
      rw [abs_le]; /-> ⊢ -(3e-20 * N ^ 2) ≤ … ∧ ct (ch y) k M i * Bk Z k i j * ct (ch y) k M j - y k M i * Bk Z k i j * y k M j ≤ 3e-20 * N ^ 2 -/ constructor <;> linarith only [u.1, u.2, v.1, v.2, w.1, w.2, sq_nonneg N]
    have g : (nb k:ℝ) ≤ 700 := by exact_mod_cast (F.2.2.2.1 k hk).2.1
    have f2 := (abs_le.1 (f.trans (show _ ≤ 700*(700*(3e-20*N^2)) by gcongr))).2
    --> f2 : quad (nb k) (Bk Z k) (ct (ch y) k M) - quad (nb k) (Bk Z k) (y k M) ≤ 700 * (700 * (3e-20 * N ^ 2))
    linarith only [a, b, d, f2, sq_nonneg N]
  have C := sum_le_sum fun k hk => sum_le_sum fun M hM => B k (mem_range.1 hk) M (mem_range.1 hM)
  --> C : ∑ i ∈ range 42, ∑ i_1 ∈ range 84, (quad (nb i) (R i) (ct c i i_1) + quad (nb i) (Bk Z i) (ct (ch y) i i_1) + 1e-2 * ∑ i_2 ∈ range (nb i), y i i_1 i_2 ^ 2) ≤ ∑ i ∈ range 42, ∑ i_1 ∈ range 84, (2 * ∑ i_2 ∈ range (nb i), y i i_1 i_2 * ct c i i_1 i_2 + 1e-10 * N ^ 2)
  simp only [sum_add_distrib, ← mul_sum, ← hN, sum_const, card_range, nsmul_eq_mul] at C
  --> C : ∑ x ∈ range 42, ∑ x_1 ∈ range 84, quad (nb x) (R x) (ct c x x_1) + ∑ x ∈ range 42, ∑ x_1 ∈ range 84, quad (nb x) (Bk Z x) (ct (ch y) x x_1) + 1e-2 * N ^ 2 ≤ 2 * ∑ i ∈ range 42, ∑ i_1 ∈ range 84, … + 1e-10 * (↑84 * (↑42 * N ^ 2))
  push_cast at C
  --> C : … ≤ … + 1e-10 * (84 * (42 * N ^ 2))
  linarith only [A, C, sq_nonneg N]
end W
end
end

-- Module Itg
def Itg.Facts : Prop :=
  (∀ «i» : ℕ, «i» < (Numerics.«ncell») → (((0 : ℝ) ≤ (Numerics.«GG» «i»)) ∧ ((1 : ℝ) ≤ ((Numerics.«GG» «i») * ((((1 : ℝ) / (Numerics.«cell» («i» + (1 : ℕ)))) + ((0.0000130134 : ℝ) * ((Numerics.«cell» «i») ^ (2 : ℕ)))) - (Numerics.«c0»)))))) ∧
  (((0 : ℝ) ≤ (Numerics.«GG» … (the rest restates the numerics in Lean)
section
noncomputable section
namespace W
open QM Finset Numerics
open Real (exp)
lemma a0 : (0:ℝ) < 0.01472 := by norm_num
lemma a2 : (0:ℝ) < 0.01472/2 := by norm_num
def gn (n : ℕ) (r : ℝ) := ∑ i ∈ range n, (GG i-GG (i+1)) * (Set.Iic (cell (i+1))).indicator 1 r + GG n
def GK (x : Space) := gn ncell ‖x‖
lemma sGK : Slow GK := by
  unfold GK gn
  --> ⊢ Slow fun x => ∑ i ∈ range ncell, (GG i - GG (i + 1)) * (Set.Iic (cell (i + 1))).indicator 1 ‖x‖ + GG ncell
  refine (Slow.sum _ fun i _ => .const_mul ?_ _).add (.const _)
  --> i : ℕ;  x✝ : i ∈ range ncell  ⊢ Slow fun x => (Set.Iic (cell (i + 1))).indicator 1 ‖x‖
  exact ((Slow.const 1).indicator measurableSet_Iic).comp_real (f := fun x : Space => ‖x‖) (by fun_prop)
lemma cell0 (i) : 0 ≤ cell i := by unfold cell; /-> ⊢ 0 ≤ ↑i / 1000 -/ positivity
lemma stp_eq (n) {b} (hb : 0 ≤ b) : ∫ r in Set.Ioi 0, (Set.Iic b).indicator (fun r => r^(2*n)*exp (-(0.01472/2)*r^2)) r = stp n b := by
  rw [setIntegral_indicator measurableSet_Iic, Set.Ioi_inter_Iic, ← intervalIntegral.integral_of_le hb]
  --> ⊢ ∫ (x : ℝ) in 0..b, x ^ (2 * n) * exp (-(1472e-5 / 2) * x ^ 2) = stp n b
  have := intervalIntegral.mul_integral_comp_mul_left (a := 0) (b := 1) (c := b) (f := fun r => r^(2*n)*exp (-(0.01472/2)*r^2))
  --> this : b * ∫ (x : ℝ) in 0..1, (b * x) ^ (2 * n) * exp (-(1472e-5 / 2) * (b * x) ^ 2) = ∫ (x : ℝ) in b * 0..b * 1, x ^ (2 * n) * exp (-(1472e-5 / 2) * x ^ 2)
  rw [mul_zero, mul_one] at this
  --> this : … = ∫ (x : ℝ) in 0..b, …
  rw [← this, stp, boys]; simp only [← intervalIntegral.integral_const_mul]; congr 1; ext t; /-> t : ℝ  ⊢ b * ((b * t) ^ (2 * n) * exp (-(1472e-5 / 2) * (b * t) ^ 2)) = b ^ (2 * n + 1) * (t ^ (2 * n) * exp (-(1472e-5 / 2 * b ^ 2) * t ^ 2)) -/ ring_nf
lemma Vl_eq (t u) : JJ GK (mo 0.01472 t) (mo 0.01472 u) = Vl t u := by
  refine JJ_mo a0 (gn ncell) sGK.weight lra (fun n h => ?_) t u
  --> n : ℕ;  h : n % 2 = 0
  --> ⊢ (∫ (r : ℝ) in Set.Ioi 0, gn ncell r * (r ^ (n + 2) * exp (-(1472e-5 / 2) * r ^ 2))) / rg (1472e-5 / 2) (n + 2) = lra n
  have e : n+2 = 2*(n/2+1) := by omega
  have p := rg_pos a2 (n+2)
  --> p : 0 < rg (1472e-5 / 2) (n + 2)
  rw [lra, div_eq_iff p.ne', add_mul, div_mul_cancel₀ _ p.ne', ← rg_eq a2, lmo]
  --> ⊢ ∫ (r : ℝ) in Set.Ioi 0, … = ∑ i ∈ range ncell, (GG i - GG (i + 1)) * stp (n / 2 + 1) (cell (i + 1)) + GG ncell * ∫ (x : ℝ) in Set.Ioi 0, x ^ (n + 2) * exp (-(1472e-5 / 2) * x ^ 2)
  simp only [← stp_eq _ (cell0 _), ← e, ← integral_const_mul]
  --> ⊢ … = (∑ x ∈ range ncell, ∫ (a : ℝ) in Set.Ioi 0, (GG x - GG (x + 1)) * (Set.Iic (cell (x + 1))).indicator (fun r => r ^ (n + 2) * exp (-(1472e-5 / 2) * r ^ 2)) a) + ∫ (a : ℝ) in Set.Ioi 0, GG ncell * (a ^ (n + 2) * exp (-(1472e-5 / 2) * a ^ 2))
  have I := (ig a2 (n+2)).restrict (s := Set.Ioi 0)
  --> I : Integrable (fun x => x ^ (n + 2) * exp (-(1472e-5 / 2) * x ^ 2)) (volume.restrict (Set.Ioi 0))
  have J (c b : ℝ) := (I.indicator (measurableSet_Iic (a := b))).const_mul c
  --> J : ∀ (c b : ℝ), Integrable (fun x => c * (Set.Iic b).indicator (fun x => x ^ (n + 2) * exp (-(1472e-5 / 2) * x ^ 2)) x) (volume.restrict (Set.Ioi 0))
  rw [← integral_finsetSum _ fun _ _ => J _ _, ← integral_add (integrable_finsetSum _ fun _ _ => J _ _) (I.const_mul _)]
  --> ⊢ … = ∫ (a : ℝ) in Set.Ioi 0, ∑ i ∈ range ncell, (GG i - GG (i + 1)) * (Set.Iic (cell (i + 1))).indicator (fun x => x ^ (n + 2) * exp (-(1472e-5 / 2) * x ^ 2)) a + …
  congr 1; ext r; /-> r : ℝ  ⊢ … = ∑ i ∈ range ncell, (GG i - GG (i + 1)) * (Set.Iic (cell (i + 1))).indicator … r + GG ncell * (r ^ (n + 2) * exp (-(1472e-5 / 2) * r ^ 2)) -/ simp [gn, add_mul, sum_mul, Set.indicator]
def WP (r : ℝ) := 1/r + 0.0000130134*r^2 - c0
def fo (p : ℕ) := orb (0.01472/2) 286 (ph p)
lemma tfo (p) : Trial (fo p) := torb a2 _ _
def Mt : T4 := fun p q r s => JJ GK (fun x => fo p x*fo r x) fun x => fo s x*fo q x
def E0 (p r t : ℕ) := ∑ j ∈ range (nz r), pc r j * ∑ i ∈ range (nz p), if ad (pix p i) (pix r j) = t then pc p i else 0
def E1 (p r t : ℕ) := ∑ j ∈ range (cn t), ee p r (ci t j) * cv t j
def bil (n : ℕ) (V : ℕ → ℕ → ℝ) (x y : ℕ → ℝ) := ∑ t ∈ range n, ∑ u ∈ range n, x t * V t u * y u
lemma bilb {n V x y} {w : ℕ → ℝ} {a b : ℝ} (h : ∀ t < n, 0 < w t) (hV : ∀ t < n, ∀ u < n, |V t u| ≤ w t*w u) (ha : ∑ t ∈ range n, |x t| * w t ≤ a) (hb : ∑ t ∈ range n, |y t| * w t ≤ b) : |bil n V x y| ≤ a*b := by
  have z (x : ℕ → ℝ) : 0 ≤ ∑ t ∈ range n, |x t| * w t := sum_nonneg fun t ht => mul_nonneg (abs_nonneg _) (h t (mem_range.1 ht)).le
  refine le_trans ?_ (mul_le_mul ha hb (z _) ((z _).trans ha))
  --> ⊢ |bil n V x y| ≤ (∑ t ∈ range n, |x t| * w t) * ∑ t ∈ range n, |y t| * w t
  rw [sum_mul_sum]; /-> ⊢ |bil n V x y| ≤ ∑ i ∈ range n, ∑ j ∈ range n, |x i| * w i * (|y j| * w j) -/ exact ab fun t ht => ab fun u hu => (am (am le_rfl (hV t ht u hu)) le_rfl).trans_eq (by ring)
lemma bilc (n V) (A : ℕ → ℕ → ℝ) (x y : ℕ → ℝ) : bil n V (fun t => ∑ a ∈ range n, x a*A a t) (fun t => ∑ a ∈ range n, y a*A a t) = bil n (fun a b => ∑ t ∈ range n, A a t*∑ u ∈ range n, V t u*A b u) x y := by
  simp only [bil, sum_mul]; simp only [mul_sum, sum_mul]; rw [c22]; /-> ⊢ ∑ c ∈ range n, ∑ d ∈ range n, ∑ a ∈ range n, ∑ b ∈ range n, x c * A c a * V a b * (y d * A d b) = ∑ x_1 ∈ range n, ∑ x_2 ∈ range n, ∑ x_3 ∈ range n, ∑ i ∈ range n, x x_1 * (A x_1 x_3 * (V x_3 i * A x_2 i)) * y x_2 -/ sr
variable (F : Itg.Facts) (A : Ang.Facts) (M : Mom.Facts)
include F
lemma gW {r} (h : 0 < r) : 0 ≤ gn ncell r ∧ 1 ≤ gn ncell r * WP r := by
  have z (n) (h : cell n < r) : gn n r = GG n := by
    rw [gn, add_eq_right]; refine sum_eq_zero fun i hi => ?_
    --> i : ℕ;  hi : i ∈ range n  ⊢ (GG i - GG (i + 1)) * (Set.Iic (cell (i + 1))).indicator 1 r = 0
    have : cell (i+1) ≤ cell n := by unfold cell; gcongr; /-> ⊢ i + 1 ≤ n -/ exact mem_range.1 hi
    simp [this.trans_lt h]
  have H (n) (hn : n ≤ ncell) (hr : r ≤ cell n) : 0 ≤ gn n r ∧ 1 ≤ gn n r * WP r := by
    induction n with
    --> hn : 0 ≤ ncell;  hr : r ≤ cell 0  ⊢ 0 ≤ gn 0 r ∧ 1 ≤ gn 0 r * WP r
    | zero => simp [cell] at hr; /-> hr : r ≤ 0 -/ linarith
    | succ n ih =>
      --> ih : n ≤ ncell → r ≤ cell n → 0 ≤ gn n r ∧ 1 ≤ gn n r * WP r;  hn : n + 1 ≤ ncell
      --> hr : r ≤ cell (n + 1)  ⊢ 0 ≤ gn (n + 1) r ∧ 1 ≤ gn (n + 1) r * WP r
      have : gn (n+1) r = gn n r := by simp [gn, sum_range_succ, hr]; /-> ⊢ ∑ i ∈ range n, (GG i - GG (i + 1)) * (Set.Iic (cell (i + 1))).indicator 1 r + (GG n - GG (n + 1)) + GG (n + 1) = ∑ i ∈ range n, (GG i - GG (i + 1)) * (Set.Iic (cell (i + 1))).indicator 1 r + GG n -/ ring
      rw [this]; rcases le_or_gt r (cell n) with a|a
      --> a : r ≤ cell n  ⊢ 0 ≤ gn n r ∧ 1 ≤ gn n r * WP r
      · exact ih (by omega) a
      --> a : cell n < r  ⊢ 0 ≤ gn n r ∧ 1 ≤ gn n r * WP r
      obtain ⟨u, v⟩ := F.1 n hn
      --> u : 0 ≤ GG n;  v : 1 ≤ GG n * (1 / cell (n + 1) + 130134e-10 * cell n ^ 2 - c0)
      have := cell0 n
      --> this : 0 ≤ cell n
      rw [z n a]; refine ⟨u, v.trans ?_⟩; unfold WP; /-> ⊢ GG n * (1 / cell (n + 1) + 130134e-10 * cell n ^ 2 - c0) ≤ GG n * (1 / r + 130134e-10 * r ^ 2 - c0) -/ gcongr
  rcases le_or_gt r (cell ncell) with a|a
  --> a : r ≤ cell ncell
  · exact H _ le_rfl a
  --> a : cell ncell < r
  have := cell0 ncell
  --> this : 0 ≤ cell ncell
  rw [z _ a]; refine ⟨F.2.1.1, F.2.1.2.trans (mul_le_mul_of_nonneg_left ?_ F.2.1.1)⟩
  --> ⊢ 130134e-10 * cell ncell ^ 2 - c0 ≤ WP r
  have : 0 < 1/r := by positivity
  unfold WP; /-> ⊢ 130134e-10 * cell ncell ^ 2 - c0 ≤ 1 / r + 130134e-10 * r ^ 2 - c0 -/ nlinarith
lemma bazA {u : Config 2 → ℝ} (hu : Test u) (χ : ℕ → ℕ → ℝ) : 2*∑ p ∈ range 286, ∑ q ∈ range 286, χ p q*(∫ y, fo p (y 0)*fo q (y 1)*u y) - PR Mt (fun p q r s => χ p q*χ r s) ≤ ∫ y, WP ‖y 0-y 1‖*u y^2 := by
  obtain ⟨f, hf⟩ : ∃ f : ℕ → ℕ → Config 2 → ℝ, ∀ p q y, fo p (y 0)*fo q (y 1) = f p q y := ⟨_, fun _ _ _ => rfl⟩
  have R (p q) : Rapid (f p q) := by simpa only [hf] using (tfo p).rapid.pair (tfo q).rapid
  have G := sGK.weight
  --> G : Weight GK
  have G' := sGK
  --> G' : Slow GK
  have e (p q r s) : Mt p q r s = ∫ y, GK (y 0-y 1)*(f p q y*f r s y) := by
    rw [(integral_two_particles (by fun_prop)).1, Mt, JJ]; congr 1; ext x; congr 1; ext y
    --> x y : Space
    --> ⊢ fo p x * fo r x * (fo s y * fo q y) * GK (x - y) = GK (![x, y] 0 - ![x, y] 1) * (f p q ![x, y] * f r s ![x, y])
    simp [← hf]; /-> ⊢ fo p x * fo r x * (fo s y * fo q y) * GK (x - y) = GK (x - y) * (fo p x * fo q y * (fo r x * fo s y)) -/ ring
  have I (p q r s) (c : ℝ) : Integrable fun y => GK (y 0-y 1)*(f p q y*f r s y)*c := by fun_prop
  trans ∫ y, 2*∑ p ∈ range 286, ∑ q ∈ range 286, χ p q*(f p q y*u y) - S4 fun p q r s => GK (y 0-y 1)*(f p q y*f r s y)*(χ p q*χ r s)
  --> ⊢ … ≤ ∫ (y : Config 2), 2 * ∑ p ∈ range 286, ∑ q ∈ range 286, χ p q * (f p q y * u y) - S4 fun p q r s => GK (y 0 - y 1) * (f p q y * f r s y) * (χ p q * χ r s)
  · simp only [PR, S4, e, hf]
    --> ⊢ (2 * ∑ x ∈ range 286, ∑ x_1 ∈ range 286, χ x x_1 * ∫ (y : Config 2), f x x_1 y * u y) - ∑ x ∈ range 286, ∑ x_1 ∈ range 286, ∑ x_2 ∈ range 286, ∑ x_3 ∈ range 286, (∫ (y : Config 2), GK (y 0 - y 1) * (f x x_1 y * f x_2 x_3 y)) * (χ x x_1 * χ x_2 x_3) ≤ ∫ (y : Config 2), … - ∑ x ∈ range 286, ∑ x_1 ∈ range 286, ∑ x_2 ∈ range 286, ∑ x_3 ∈ range 286, GK (y 0 - y 1) * (f x x_1 y * f x_2 x_3 y) * (χ x x_1 * χ x_2 x_3)
    simp (disch := fun_prop) only [integral_sub, integral_const_mul, integral_finsetSum, integral_mul_const, le_refl]
  --> ⊢ (∫ (y : Config 2), 2 * ∑ p ∈ range 286, ∑ q ∈ range 286, χ p q * (f p q y * u y) - S4 fun p q r s => GK (y 0 - y 1) * (f p q y * f r s y) * (χ p q * χ r s)) ≤ …
  refine integral_mono_ae (by unfold S4; fun_prop) (by unfold WP; fun_prop) ?_
  --> ⊢ (fun y => …) ≤ᵐ[volume] fun y => WP ‖y 0 - y 1‖ * u y ^ 2
  filter_upwards [ae_distinct] with y hy
  --> y : Config 2;  hy : ∀ (i j : Fin 2), i ≠ j → y i ≠ y j  ⊢ (… - …) ≤ WP ‖y 0 - y 1‖ * u y ^ 2
  obtain ⟨a, b⟩ := gW F (norm_pos_iff.2 (sub_ne_zero.2 (hy 0 1 (by decide))))
  --> a : 0 ≤ gn ncell ‖y 0 - y 1‖;  b : 1 ≤ gn ncell ‖y 0 - y 1‖ * WP ‖y 0 - y 1‖
  rw [S4c (g := fun p q r s => GK (y 0-y 1)*((χ p q*f p q y)*(χ r s*f r s y))) (by intros; ring), S4k, S4m fun p q => χ p q*f p q y]
  --> ⊢ … - GK (y 0 - y 1) * ((∑ p ∈ range 286, ∑ q ∈ range 286, χ p q * f p q y) * ∑ p ∈ range 286, ∑ q ∈ range 286, χ p q * f p q y) ≤ WP ‖y 0 - y 1‖ * u y ^ 2
  simp only [← mul_assoc, ← sum_mul, GK]
  --> ⊢ (2 * ∑ i ∈ range 286, ∑ i_1 ∈ range 286, χ i i_1 * f i i_1 y) * u y - (gn ncell ‖y 0 - y 1‖ * …) * ∑ p ∈ range 286, ∑ q ∈ range 286, χ p q * f p q y ≤ WP ‖y 0 - y 1‖ * u y ^ 2
  generalize ∑ p ∈ range 286, ∑ q ∈ range 286, χ p q*f p q y = X
  --> X : ℝ  ⊢ 2 * X * u y - gn ncell ‖y 0 - y 1‖ * X * X ≤ WP ‖y 0 - y 1‖ * u y ^ 2
  generalize gn _ _ = g at *
  --> g : ℝ;  a : 0 ≤ g;  b : 1 ≤ g * WP ‖y 0 - y 1‖  ⊢ 2 * X * u y - g * X * X ≤ WP ‖y 0 - y 1‖ * u y ^ 2
  have g0 : 0 < g := a.lt_of_ne (by rintro rfl; /-> a : 0 ≤ 0;  b : 1 ≤ 0 * WP ‖y 0 - y 1‖  ⊢ False -/ linarith)
  refine le_of_mul_le_mul_left ?_ g0
  --> ⊢ g * (2 * X * u y - g * X * X) ≤ g * (WP ‖y 0 - y 1‖ * u y ^ 2)
  linarith [sq_nonneg (g*X-u y), mul_le_mul_of_nonneg_right b (sq_nonneg (u y))]
lemma enum (f : (Fin 3 → ℕ) → ℝ) : ∑ m ∈ shellsBelow 11, f m = ∑ n ∈ range 286, f (EX n) := by
  obtain ⟨a, b, -⟩ := F.2.2.2.2.2.2.2.2.2.2.2
  --> a : ∀ n < 286, ex n 0 + ex n 1 + ex n 2 < 11 ∧ ie (ex n 0) (ex n 1) (ex n 2) = n
  --> b : ∀ a < 11, ∀ b < 11, ∀ c < 11, 11 ≤ a + b + c ∨ ie a b c < 286 ∧ ex (ie a b c) 0 = a ∧ ex (ie a b c) 1 = b ∧ ex (ie a b c) 2 = c
  have me (m : Fin 3 → ℕ) : m ∈ shellsBelow 11 ↔ m 0+m 1+m 2 < 11 := by
    simp [shellsBelow, Fin.sum_univ_three, Fin.forall_fin_succ]; /-> ⊢ m 0 + m 1 + m 2 < 11 → m 0 < 11 ∧ m 1 < 11 ∧ m 2 < 11 -/ omega
  have B (m : Fin 3 → ℕ) (h : m 0+m 1+m 2 < 11) := (b (m 0) (by omega) (m 1) (by omega) (m 2) (by omega)).resolve_left (by omega)
  --> B : ∀ (m : Fin 3 → ℕ), m 0 + m 1 + m 2 < 11 → ie (m 0) (m 1) (m 2) < 286 ∧ ex (ie (m 0) (m 1) (m 2)) 0 = m 0 ∧ ex (ie (m 0) (m 1) (m 2)) 1 = m 1 ∧ ex (ie (m 0) (m 1) (m 2)) 2 = m 2
  refine (sum_nbij' EX (fun m => ie (m 0) (m 1) (m 2)) (fun n h => (me _).2 (a n (mem_range.1 h)).1) (fun m h => mem_range.2 (B m ((me _).1 h)).1) (fun n h => (a n (mem_range.1 h)).2) (fun m h => ?_) fun _ _ => rfl).symm
  --> m : Fin 3 → ℕ;  h : m ∈ shellsBelow 11  ⊢ EX (ie (m 0) (m 1) (m 2)) = m
  obtain ⟨-, x, y, z⟩ := B m ((me _).1 h)
  --> x : ex (ie (m 0) (m 1) (m 2)) 0 = m 0;  y : ex (ie (m 0) (m 1) (m 2)) 1 = m 1
  --> z : ex (ie (m 0) (m 1) (m 2)) 2 = m 2
  ext k; /-> k : Fin 3  ⊢ EX (ie (m 0) (m 1) (m 2)) k = m k -/ fin_cases k <;> assumption
lemma oneb {u : Space → ℝ} (hu : Test u) : 0.184*∫ y, u y^2 ≤ form₁ (fun x => 0.01472^2/2*‖x‖^2) u u + ∑ a ∈ range 286, ∑ b ∈ range 286, hh a b*((∫ y, fo a y*u y)*∫ y, fo b y*u y) := by
  have H := oscillator_shells a0 0 11 hu.trial
  --> H : (1472e-5 * (↑11 + 3 / 2) * ∫ (x : Space), u x ^ 2) - ∑ m ∈ shellsBelow 11, 1472e-5 * (↑11 - ↑(m 0) - ↑(m 1) - ↑(m 2)) * (∫ (x : Space), oscillatorState (fun x => 1472e-5) 0 m x * u x) ^ 2 ≤ form₁ (fun x => 1472e-5 ^ 2 / 2 * ‖x - 0‖ ^ 2) u u
  simp only [sub_zero, enum F] at H
  --> H : … - ∑ n ∈ range 286, 1472e-5 * (↑11 - ↑(EX n 0) - ↑(EX n 1) - ↑(EX n 2)) * (∫ (x : Space), oscillatorState (fun x => 1472e-5) 0 (EX n) x * u x) ^ 2 ≤ form₁ (fun x => 1472e-5 ^ 2 / 2 * ‖x‖ ^ 2) u u
  have t := tmo a2
  --> t : ∀ (t : ℕ), Trial (mo (1472e-5 / 2) t)
  obtain ⟨z, o⟩ : ∃ z : ℕ → ℝ, ∀ c, ∫ y, orb (0.01472/2) 286 c y*u y = ∑ i ∈ range 286, z i*c i := ⟨fun i => ∫ y, mo (0.01472/2) i y*u y, fun c => by
    --> c : ℕ → ℝ
    --> ⊢ ∫ (y : Space), orb (1472e-5 / 2) 286 c y * u y = ∑ i ∈ range 286, (fun i => ∫ (y : Space), mo (1472e-5 / 2) i y * u y) i * c i
    simp (disch := fun_prop) only [orb, sum_mul, integral_finsetSum, mul_assoc, integral_const_mul]; /-> ⊢ ∑ x ∈ range 286, c x * ∫ (a : Space), mo (1472e-5 / 2) x a * u a = ∑ x ∈ range 286, (∫ (y : Space), mo (1472e-5 / 2) x y * u y) * c x -/ sr⟩
  have e (n) (hn : n < 286) : oscillatorState (fun _ => 0.01472) 0 (EX n) = orb (0.01472/2) 286 (osc n) := by
    ext x
    --> x : Space  ⊢ oscillatorState (fun x => 1472e-5) 0 (EX n) x = orb (1472e-5 / 2) 286 (osc n) x
    have : Fintype.piFinset (fun k => range (EX n k+1)) = (shellsBelow 11).filter fun j => j 0 ≤ EX n 0 ∧ j 1 ≤ EX n 1 ∧ j 2 ≤ EX n 2 := by
      have := (F.2.2.2.2.2.2.2.2.2.2.2.1 n hn).1
      --> this : ex n 0 + ex n 1 + ex n 2 < 11
      ext j; simp [shellsBelow, Fin.sum_univ_three, Fin.forall_fin_succ, EX]; /-> j : Fin 3 → ℕ  ⊢ j 0 ≤ ex n 0 → j 1 ≤ ex n 1 → j 2 ≤ ex n 2 → (j 0 < 11 ∧ j 1 < 11 ∧ j 2 < 11) ∧ j 0 + j 1 + j 2 < 11 -/ omega
    rw [oscillatorState_eq, this, sum_filter, enum F]; refine sc fun i _ => ?_
    --> i : ℕ;  x✝ : i < 286
    --> ⊢ (if EX i 0 ≤ EX n 0 ∧ EX i 1 ≤ EX n 1 ∧ EX i 2 ≤ EX n 2 then (∏ k, qm_oscillator 1472e-5 (EX n k) (EX i k)) * ((∏ k, (x.ofLp k - WithLp.ofLp 0 k) ^ EX i k) * exp (-(1472e-5 / 2) * ‖x - 0‖ ^ 2)) else 0) = osc n i * mo (1472e-5 / 2) i x
    simp only [osc, ite_mul, zero_mul, prod_range]; /-> ⊢ (if … then … * ((∏ x_1, (x.ofLp x_1 - WithLp.ofLp 0 x_1) ^ EX i x_1) * exp (-(1472e-5 / 2) * ‖x - 0‖ ^ 2)) else 0) = if ex i 0 ≤ ex n 0 ∧ ex i 1 ≤ ex n 1 ∧ ex i 2 ≤ ex n 2 then (∏ i_1, qm_oscillator 1472e-5 (ex n ↑i_1) (ex i ↑i_1)) * mo (1472e-5 / 2) i x else 0 -/ rfl
  --> e : ∀ n < 286, oscillatorState (fun x => 1472e-5) 0 (EX n) = orb (1472e-5 / 2) 286 (osc n)
  have P := quad_le F.2.2.2.2.2.2.2.2.2.2.1 z
  --> P : quad 286 (fun i j => ∑ n ∈ range 286, gap n * (osc n i * osc n j)) z ≤ quad 286 (fun i j => ∑ p ∈ range 286, ph p i * hp p j) z
  rw [quad_sum] at P
  --> P : ∑ a ∈ range 286, quad 286 (fun i j => gap a * (osc a i * osc a j)) z ≤ …
  rw [sc (g := fun n => quad 286 (fun i j => gap n*(osc n i*osc n j)) z) fun n hn => by
    --> n : ℕ;  hn : n < 286
    --> ⊢ 1472e-5 * (↑11 - ↑(EX n 0) - ↑(EX n 1) - ↑(EX n 2)) * (∫ (x : Space), oscillatorState (fun x => 1472e-5) 0 (EX n) x * u x) ^ 2 = quad 286 (fun i j => gap n * (osc n i * osc n j)) z
    rw [e n hn, o, sq, sum_mul_sum]; simp only [quad, mul_sum, gap, EX, Fin.val_zero, Fin.val_one, Fin.val_two]; push_cast; sr] at H
  --> H : … - ∑ i ∈ range 286, quad 286 (fun i_1 j => gap i * (osc i i_1 * osc i j)) z ≤ …
  have Q : ∑ a ∈ range 286, ∑ b ∈ range 286, hh a b*((∫ y, fo a y*u y)*∫ y, fo b y*u y) = quad 286 (fun i j => ∑ p ∈ range 286, ph p i*hp p j) z := by
    refine .trans ?_ (bilc 286 hh (fun i p => ph p i) z z)
    --> ⊢ … = bil 286 hh (fun t => ∑ a ∈ range 286, z a * ph t a) fun t => ∑ a ∈ range 286, z a * ph t a
    simp only [fo, o, bil]; /-> ⊢ ∑ x ∈ range 286, ∑ x_1 ∈ range 286, hh x x_1 * ((∑ i ∈ range 286, z i * ph x i) * ∑ i ∈ range 286, z i * ph x_1 i) = ∑ x ∈ range 286, ∑ x_1 ∈ range 286, (∑ a ∈ range 286, z a * ph x a) * hh x x_1 * ∑ a ∈ range 286, z a * ph x_1 a -/ sr
  push_cast at H; /-> H : (1472e-5 * (11 + 3 / 2) * ∫ (x : Space), u x ^ 2) - … ≤ … -/ linarith
include M
omit F in
lemma fov (p q) : ∫ y, fo p y*fo q y = ∑ i ∈ range 286, ph p i*lSp i q := by
  have t := tmo a2
  --> t : ∀ (t : ℕ), Trial (mo (1472e-5 / 2) t)
  simp only [fo, orb]; rw [integral_sum_mul_sum _ _ _ _ (by intros; /-> a✝¹ : i✝ ∈ range 286;  a✝ : j✝ ∈ range 286  ⊢ Integrable (fun x => mo (1472e-5 / 2) i✝ x * mo (1472e-5 / 2) j✝ x) volume -/ fun_prop)]
  --> ⊢ ∑ i ∈ range 286, ∑ j ∈ range 286, (ph p i * ∫ (x : Space), mo (1472e-5 / 2) i x * mo (1472e-5 / 2) j x) * ph q j = ∑ i ∈ range 286, ph p i * lSp i q
  simp only [lSp, mul_sum, mul_assoc]; refine sc fun i hi => sc fun j hj => ?_
  --> i : ℕ;  hi : i < 286;  j : ℕ;  hj : j < 286
  --> ⊢ ph p i * ((∫ (x : Space), mo (1472e-5 / 2) i x * mo (1472e-5 / 2) j x) * ph q j) = ph p i * (lS i j * ph q j)
  simp only [mo_mul M hi hj]; simp only [mo, gp]
  --> ⊢ ph p i * ((∫ (x : Space), ∏ x_1, x.ofLp x_1 ^ EX (ad i j) x_1 * exp (-1472e-5 * x.ofLp x_1 ^ 2)) * ph q j) = ph p i * (lS i j * ph q j)
  rw [ipc fun k x => x^EX (ad i j) k*exp (-0.01472*x^2)]; /-> ⊢ ph p i * ((∏ k, ∫ (x : ℝ), x ^ EX (ad i j) k * exp (-1472e-5 * x ^ 2)) * ph q j) = ph p i * (lS i j * ph q j) -/ simp only [gm_eq a0, lS, prod_range, EX]
lemma fmul {p r} (hp : p < 286) (hr : r < 286) (x) : fo p x*fo r x = ∑ t ∈ range 1771, E0 p r t*mo 0.01472 t x := by
  have P := F.2.2.1
  --> P : ∀ p < 286, ∀ j < nz p, pix p j < 286
  have e (p) (hp : p < 286) : fo p x = ∑ j ∈ range (nz p), pc p j*mo (0.01472/2) (pix p j) x := by
    simp only [fo, orb, ph, sum_mul, ite_mul, zero_mul]; rw [sum_comm]; /-> ⊢ (∑ y ∈ range (nz p), ∑ x_1 ∈ range 286, if pix p y = x_1 then pc p y * mo (1472e-5 / 2) x_1 x else 0) = … -/ exact sc fun j hj => si (P p hp j hj) _
  rw [e p hp, e r hr, sum_mul_sum, sum_comm]; simp only [E0, mul_sum, sum_mul]
  --> ⊢ ∑ y ∈ range (nz r), ∑ x_1 ∈ range (nz p), pc p x_1 * mo (1472e-5 / 2) (pix p x_1) x * (pc r y * mo (1472e-5 / 2) (pix r y) x) = ∑ x_1 ∈ range 1771, ∑ x_2 ∈ range (nz r), ∑ i ∈ range (nz p), (pc r x_2 * if ad (pix p i) (pix r x_2) = x_1 then pc p i else 0) * mo 1472e-5 x_1 x
  refine .trans (sc fun j hj => sc fun i hi => ?_) (c2 ..)
  --> j : ℕ;  hj : j < nz r;  i : ℕ;  hi : i < nz p
  --> ⊢ pc p i * mo (1472e-5 / 2) (pix p i) x * (pc r j * mo (1472e-5 / 2) (pix r j) x) = ∑ c ∈ range 1771, (pc r j * if ad (pix p i) (pix r j) = c then pc p i else 0) * mo 1472e-5 c x
  simp only [mul_ite, ite_mul, mul_zero, zero_mul, si (M.1 _ (P p hp i hi) _ (P r hr j hj)).1, ← mo_mul M (P p hp i hi) (P r hr j hj)]; /-> ⊢ … = pc r j * pc p i * (mo (1472e-5 / 2) (pix p i) x * mo (1472e-5 / 2) (pix r j) x) -/ ring
include A
lemma Mnear : ∀ p < 286, ∀ q < 286, ∀ r < 286, ∀ s < 286, |Mt p q r s - Op (Cr Mx) p q r s| ≤ 1.1e-14 := by
  intro p hp q hq r hr s hs
  --> p : ℕ;  hp : p < 286;  q : ℕ;  hq : q < 286;  r : ℕ;  hr : r < 286;  s : ℕ;  hs : s < 286
  obtain ⟨-, -, -, f4, f5, f6, f7, f8, f9, -⟩ := id F
  --> f4 : ∀ t < 1771, 0 < sw t ∧ (∀ j < cn t, ci t j < 1771) ∧ (∀ u < 1771, |Vl t u| ≤ sw t * sw u) ∧ ka t < 42 ∧ Ma t < 84 ∧ na t < 11
  --> f5 : ∀ k < 42, ∀ M < 84, ∀ n < 11, vM k M = 0 ∨ ∑ x ∈ range 1771, kd (ka x) k * (kd (Ma x) M * kd (na x) n) = 1 ∨ ∀ i < nb k, rd k i n = 0
  --> f6 : ∀ x < 1771, ∀ y < 1771, |AVA x y - Vq x y| ≤ tol 0;  f7 : ∀ p < 286, perr p = 0
  --> f8 : 0 ≤ tol 0 ∧ tol 0 * tol 1 * tol 1 + 2 * tol 2 * tol 3 + tol 3 * tol 3 ≤ 1e-14
  --> f9 : ∀ k < 42, ∀ i < nb k, ∀ j < nb k, |Mx k i j| ≤ 100000
  have h1 : Mt p q r s = bil 1771 Vl (E0 p r) (E0 s q) := by
    simp only [Mt, fmul F M hp hr, fmul F M hs hq]
    --> ⊢ (JJ GK (fun x => ∑ t ∈ range 1771, E0 p r t * mo 1472e-5 t x) fun x => ∑ t ∈ range 1771, E0 s q t * mo 1472e-5 t x) = bil 1771 Vl (E0 p r) (E0 s q)
    rw [JJ_sum sGK.weight _ _ _ _ (fun _ => (tmo a0 _).rapid) (fun _ => (tmo a0 _).rapid)]
    --> ⊢ ∑ i ∈ range 1771, E0 p r i * ∑ j ∈ range 1771, E0 s q j * JJ GK (mo 1472e-5 i) (mo 1472e-5 j) = bil 1771 Vl (E0 p r) (E0 s q)
    simp only [Vl_eq, bil, mul_sum]; /-> ⊢ ∑ x ∈ range 1771, ∑ i ∈ range 1771, E0 p r x * (E0 s q i * Vl x i) = ∑ t ∈ range 1771, ∑ u ∈ range 1771, E0 p r t * Vl t u * E0 s q u -/ sr
  have B {p r} (hp : p < 286) (hr : r < 286) : ∑ x ∈ range 1771, |ee p r x| ≤ tol 1 ∧ ∑ t ∈ range 1771, |E1 p r t| * sw t ≤ tol 2 ∧ ∑ t ∈ range 1771, |E0 p r t-E1 p r t| * sw t ≤ tol 3 := by
    have := f7 p hp
    --> this : perr p = 0
    simp only [perr, sum_eq_zero_iff, ite_eq_left_iff, one_ne_zero, imp_false, not_not] at this
    --> this : ∀ i ∈ range 286, ∑ x ∈ range 1771, |ee p i x| ≤ tol 1 ∧ ∑ x ∈ range 1771, |∑ x_1 ∈ range (cn x), ee p i (ci x x_1) * cv x x_1| * sw x ≤ tol 2 ∧ ∑ x ∈ range 1771, |(∑ x_1 ∈ range (nz i), pc i x_1 * ∑ i_1 ∈ range (nz p), if ad (pix p i_1) (pix i x_1) = x then pc p i_1 else 0) - ∑ x_1 ∈ range (cn x), ee p i (ci x x_1) * cv x x_1| * sw x ≤ tol 3
    exact this r (mem_range.2 hr)
  obtain ⟨x1, x2, x3⟩ := B hp hr
  --> x1 : ∑ x ∈ range 1771, |ee p r x| ≤ tol 1;  x2 : ∑ t ∈ range 1771, |E1 p r t| * sw t ≤ tol 2
  --> x3 : ∑ t ∈ range 1771, |E0 p r t - E1 p r t| * sw t ≤ tol 3
  obtain ⟨y1, y2, y3⟩ := B hs hq
  --> y1 : ∑ x ∈ range 1771, |ee s q x| ≤ tol 1;  y2 : ∑ t ∈ range 1771, |E1 s q t| * sw t ≤ tol 2
  --> y3 : ∑ t ∈ range 1771, |E0 s q t - E1 s q t| * sw t ≤ tol 3
  have bb {x y a b} := bilb (n := 1771) (V := Vl) (x := x) (y := y) (a := a) (b := b) (fun t h => (f4 t h).1) (fun t h => (f4 t h).2.2.1)
  --> bb : ∀ {x y : ℕ → ℝ} {a b : ℝ}, ∑ t ∈ range 1771, |x t| * sw t ≤ a → ∑ t ∈ range 1771, |y t| * sw t ≤ b → |bil 1771 Vl x y| ≤ a * b
  have h2 (x y u v : ℕ → ℝ) : bil 1771 Vl x y = bil 1771 Vl u v + bil 1771 Vl u (fun t => y t-v t) + bil 1771 Vl (fun t => x t-u t) v + bil 1771 Vl (fun t => x t-u t) (fun t => y t-v t) := by
    simp only [bil, ← sum_add_distrib]; /-> ⊢ ∑ t ∈ range 1771, ∑ u ∈ range 1771, x t * Vl t u * y u = ∑ x_1 ∈ range 1771, ∑ x_2 ∈ range 1771, (u x_1 * Vl x_1 x_2 * v x_2 + u x_1 * Vl x_1 x_2 * (y x_2 - v x_2) + (x x_1 - u x_1) * Vl x_1 x_2 * v x_2 + (x x_1 - u x_1) * Vl x_1 x_2 * (y x_2 - v x_2)) -/ sr
  have e (p r t) (ht : t < 1771) : E1 p r t = ∑ x ∈ range 1771, ee p r x*AA x t := by
    simp only [AA, mul_sum, mul_ite, mul_zero]; rw [sum_comm]; /-> ⊢ E1 p r t = ∑ y ∈ range (cn t), ∑ x ∈ range 1771, if ci t y = x then ee p r x * cv t y else 0 -/ exact sc fun j hj => by rw [si ((f4 t ht).2.1 j hj)]
  have h3 : bil 1771 Vl (E1 p r) (E1 s q) = bil 1771 AVA (ee p r) (ee s q) :=
    .trans (sc fun t ht => sc fun u hu => by rw [e _ _ t ht, e _ _ u hu]) (bilc 1771 Vl AA _ _)
  have h4 : |bil 1771 AVA (ee p r) (ee s q) - bil 1771 Vq (ee p r) (ee s q)| ≤ tol 0*tol 1*tol 1 := by
    simp only [bil, ← sum_sub_distrib, ← sub_mul, ← mul_sub]
    --> ⊢ |∑ x ∈ range 1771, ∑ x_1 ∈ range 1771, ee p r x * (AVA x x_1 - Vq x x_1) * ee s q x_1| ≤ tol 0 * tol 1 * tol 1
    refine (ab fun t ht => ab fun u hu => am (am le_rfl (f6 t ht u hu)) le_rfl).trans ?_
    --> ⊢ ∑ i ∈ range 1771, ∑ i_1 ∈ range 1771, |ee p r i| * tol 0 * |ee s q i_1| ≤ tol 0 * tol 1 * tol 1
    simp only [← mul_sum, ← sum_mul]; rw [mul_comm (tol 0)]
    --> ⊢ (∑ i ∈ range 1771, |ee p r i|) * tol 0 * ∑ i ∈ range 1771, |ee s q i| ≤ tol 1 * tol 0 * tol 1
    exact mul_le_mul (mul_le_mul_of_nonneg_right x1 f8.1) y1 (by positivity) (mul_nonneg (le_trans (by positivity) x1) f8.1)
  have en {p r} (hp : p < 286) (hr : r < 286) (f : T3) : ∑ x ∈ range 1771, ee p r x*f (ka x) (Ma x) (na x) = ∑ k ∈ range 42, ∑ L ∈ range 84, ∑ n ∈ range 11, WW k L p r*rd k (ps k (sh p) (sh r)) n*f k L n := by
    trans ∑ x ∈ range 1771, ∑ k ∈ range 42, kd (ka x) k*∑ L ∈ range 84, kd (Ma x) L*∑ n ∈ range 11, kd (na x) n*(WW k L p r*rd k (ps k (sh p) (sh r)) n*f k L n)
    --> ⊢ … = ∑ x ∈ range 1771, ∑ k ∈ range 42, kd (ka x) k * ∑ L ∈ range 84, kd (Ma x) L * ∑ n ∈ range 11, kd (na x) n * (… * f k L n)
    · refine sc fun x hx => ?_
      --> x : ℕ;  hx : x < 1771  ⊢ ee p r x * f (ka x) (Ma x) (na x) = …
      obtain ⟨a, b, c⟩ := (f4 x hx).2.2.2
      --> a : ka x < 42;  b : Ma x < 84;  c : na x < 11
      rw [ks a, ks b, ks c]; /-> ⊢ ee p r x * f (ka x) (Ma x) (na x) = WW (ka x) (Ma x) p r * rd (ka x) (ps (ka x) (sh p) (sh r)) (na x) * f (ka x) (Ma x) (na x) -/ rfl
    --> ⊢ ∑ x ∈ range 1771, ∑ k ∈ range 42, kd (ka x) k * ∑ L ∈ range 84, kd (Ma x) L * ∑ n ∈ range 11, kd (na x) n * (… * f k L n) = ∑ k ∈ range 42, ∑ L ∈ range 84, ∑ n ∈ range 11, WW k L p r * rd k (ps k (sh p) (sh r)) n * f k L n
    simp only [mul_sum]
    --> ⊢ ∑ x ∈ range 1771, ∑ x_1 ∈ range 42, ∑ x_2 ∈ range 84, ∑ i ∈ range 11, kd (ka x) x_1 * (kd (Ma x) x_2 * (kd (na x) i * (WW x_1 x_2 p r * rd x_1 (ps x_1 (sh p) (sh r)) i * f x_1 x_2 i))) = …
    rw [sum_comm]; refine sc fun k hk => ?_; rw [sum_comm]; refine sc fun L hL => ?_; rw [sum_comm]; refine sc fun n hn => ?_
    --> k : ℕ;  hk : k < 42;  L : ℕ;  hL : L < 84;  n : ℕ;  hn : n < 11
    --> ⊢ ∑ x ∈ range 1771, kd (ka x) k * (kd (Ma x) L * (kd (na x) n * (… * f k L n))) = WW k L p r * rd k (ps k (sh p) (sh r)) n * f k L n
    rcases f5 k hk L hL n hn with a|a|a
    --> a : vM k L = 0
    · simp [W0 A hk hL a hp hr]
    --> a : ∑ x ∈ range 1771, kd (ka x) k * (kd (Ma x) L * kd (na x) n) = 1
    · refine .trans ?_ ((congrArg (· * _) a).trans (one_mul _)); simp only [sum_mul]; /-> ⊢ … = ∑ i ∈ range 1771, kd (ka i) k * (kd (Ma i) L * kd (na i) n) * (… * f k L n) -/ sr
    --> a : ∀ i < nb k, rd k i n = 0
    · simp [a _ (psl A hk hp hr)]
  have h5 : bil 1771 Vq (ee p r) (ee s q) = Ob Mx p r s q := by
    unfold Ob Op
    --> ⊢ bil 1771 Vq (ee p r) (ee s q) = ∑ k ∈ range 42, (fun k a b c d => Mx k (ps k a b) (ps k c d)) k (sh p) (sh r) (sh s) (sh q) * TT k (an p) (an r) (an s) (an q)
    refine .trans ?_ ((en hp hr fun k L n => ∑ y ∈ range 1771, ee s q y*(kd k (ka y)*(kd L (Ma y)*Vp k n (na y)))).trans (sc fun k hk => ?_))
    --> ⊢ bil 1771 Vq (ee p r) (ee s q) = ∑ x ∈ range 1771, ee p r x * ∑ y ∈ range 1771, ee s q y * (kd (ka x) (ka y) * (kd (Ma x) (Ma y) * Vp (ka x) (na x) (na y)))
    · simp only [bil, Vq, mul_sum]; /-> ⊢ ∑ t ∈ range 1771, ∑ u ∈ range 1771, ee p r t * (kd (ka t) (ka u) * (kd (Ma t) (Ma u) * Vp (ka t) (na t) (na u))) * ee s q u = ∑ x ∈ range 1771, ∑ i ∈ range 1771, ee p r x * (ee s q i * (kd (ka x) (ka i) * (kd (Ma x) (Ma i) * Vp (ka x) (na x) (na i)))) -/ sr
    --> k : ℕ;  hk : k < 42
    --> ⊢ ∑ L ∈ range 84, ∑ n ∈ range 11, WW k L p r * rd k (ps k (sh p) (sh r)) n * ∑ y ∈ range 1771, ee s q y * (kd k (ka y) * (kd L (Ma y) * Vp k n (na y))) = …
    rw [TTe A hp hr, mul_sum]; refine sc fun L hL => ?_
    --> L : ℕ;  hL : L < 84  ⊢ … = … * (WW k L p r * WW k L s q)
    simp only [Mx, sum_mul]; refine sc fun n _ => ?_
    --> n : ℕ;  x✝ : n < 11
    --> ⊢ … = rd k (ps k (sh p) (sh r)) n * rV k (ps k (sh s) (sh q)) n * (WW k L p r * WW k L s q)
    rw [en hs hq fun a b c => kd k a*(kd L b*Vp k n c)]
    --> ⊢ … * ∑ k_1 ∈ range 42, ∑ L_1 ∈ range 84, ∑ n_1 ∈ range 11, WW k_1 L_1 s q * rd k_1 (ps k_1 (sh s) (sh q)) n_1 * (kd k k_1 * (kd L L_1 * Vp k n n_1)) = …
    simp only [mul_left_comm (_ * _) (kd _ _), ← mul_sum, ks hk, ks hL]
    --> ⊢ … * ∑ i ∈ range 11, WW k L s q * rd k (ps k (sh s) (sh q)) i * Vp k n i = …
    simp only [rV, mul_sum, sum_mul]; /-> ⊢ ∑ i ∈ range 11, … * (… * Vp k n i) = ∑ i ∈ range 11, rd k (ps k (sh p) (sh r)) n * (Vp k n i * rd k (ps k (sh s) (sh q)) i) * (WW k L p r * WW k L s q) -/ sr
  rw [h2 _ _ (E1 p r) (E1 s q), h3] at h1
  --> h1 : Mt p q r s = (bil 1771 AVA (ee p r) (ee s q) + bil 1771 Vl (E1 p r) fun t => E0 s q t - E1 s q t) + bil 1771 Vl (fun t => E0 p r t - E1 p r t) (E1 s q) + bil 1771 Vl (fun t => E0 p r t - E1 p r t) fun t => E0 s q t - E1 s q t
  have c := cross A f9 p hp q hq r hr s hs
  --> c : |Ob Mx p r s q - Op (Cr Mx) p q r s| ≤ 1e-20
  have b1 := bb x2 y3; have b2 := bb x3 y2; have b3 := bb x3 y3
  --> b1 : |bil 1771 Vl (E1 p r) fun t => E0 s q t - E1 s q t| ≤ tol 2 * tol 3
  --> b2 : |bil 1771 Vl (fun t => E0 p r t - E1 p r t) (E1 s q)| ≤ tol 3 * tol 2
  --> b3 : |bil 1771 Vl (fun t => E0 p r t - E1 p r t) fun t => E0 s q t - E1 s q t| ≤ tol 3 * tol 3
  rw [abs_le] at c b1 b2 b3 h4 ⊢
  --> h4 : -(tol 0 * tol 1 * tol 1) ≤ … ∧ bil 1771 AVA (ee p r) (ee s q) - bil 1771 Vq (ee p r) (ee s q) ≤ tol 0 * tol 1 * tol 1
  --> c : -1e-20 ≤ Ob Mx p r s q - Op (Cr Mx) p q r s ∧ Ob Mx p r s q - Op (Cr Mx) p q r s ≤ 1e-20
  --> b1 : (-(tol 2 * tol 3) ≤ …) ∧ (bil 1771 Vl (E1 p r) fun t => E0 s q t - E1 s q t) ≤ tol 2 * tol 3
  --> b2 : -(tol 3 * tol 2) ≤ … ∧ bil 1771 Vl (fun t => E0 p r t - E1 p r t) (E1 s q) ≤ tol 3 * tol 2
  --> b3 : (-(tol 3 * tol 3) ≤ …) ∧ (bil 1771 Vl (fun t => E0 p r t - E1 p r t) fun t => E0 s q t - E1 s q t) ≤ tol 3 * tol 3
  --> ⊢ -11e-15 ≤ Mt p q r s - Op (Cr Mx) p q r s ∧ Mt p q r s - Op (Cr Mx) p q r s ≤ 11e-15
  constructor <;> linarith only [h1, h5, c.1, c.2, b1.1, b1.2, b2.1, b2.2, b3.1, b3.2, h4.1, h4.2, f8.2]
end W
end
end

-- Module Com
section
noncomputable section
namespace W
open QM Finset Numerics
def S2 := (molecule 12 6 []).perturb fun x => ∑ i, 0.01472^2/2*‖x i‖^2 + ∑ i, ∑ j ∈ Iio i, 0.0000130134*‖x i-x j‖^2
lemma pot' (x) : S2.potential x = ∑ i, ∑ j ∈ Iio i, 1/‖x i-x j‖ + (∑ i, 0.01472^2/2*‖x i‖^2 + ∑ i, ∑ j ∈ Iio i, 0.0000130134*‖x i-x j‖^2) := by
  simp [S2, Particles.perturb, molecule, coulomb, nuclearRepulsion]
lemma mass' (i) : S2.mass i = 1 := rfl
lemma reg' : Regular S2 := (regular_molecule _ _ _).perturb (by fun_prop) 0 fun x => by positivity
def CL : Config 12 ≃L[ℝ] Config 12 := LinearEquiv.toContinuousLinearEquiv
  { toFun x i := x i - (1/60:ℝ) • ∑ j, x j
    invFun x i := x i + (1/48:ℝ) • ∑ j, x j
    map_add' x y := by funext i; simp only [Pi.add_apply, sum_add_distrib]; /-> i : Fin 12  ⊢ x i + y i - (1 / 60) • (∑ x_1, x x_1 + ∑ x, y x) = x i - (1 / 60) • ∑ x_1, x x_1 + (y i - (1 / 60) • ∑ x, y x) -/ module
    map_smul' c x := by funext i; simp only [Pi.smul_apply, ← smul_sum, RingHom.id_apply]; /-> i : Fin 12  ⊢ c • x i - (1 / 60) • c • ∑ x_1, x x_1 = c • (x i - (1 / 60) • ∑ x_1, x x_1) -/ module
    left_inv x := by funext i; simp only [sum_sub_distrib, sum_const, card_univ, Fintype.card_fin]; /-> i : Fin 12  ⊢ x i - (1 / 60) • ∑ j, x j + (1 / 48) • (∑ j, x j - 12 • (1 / 60) • ∑ j, x j) = x i -/ module
    right_inv x := by funext i; simp only [sum_add_distrib, sum_const, card_univ, Fintype.card_fin]; module }
lemma CLa (x i) : CL x i = x i - (1/60:ℝ) • ∑ j, x j := rfl
lemma shs (f : Fin 12 → ℝ) (c) : ∑ i, (f i - c)^2 = ∑ i, f i^2 - 2*c*∑ i, f i + 12*c^2 := by
  simp only [sub_sq, sum_add_distrib, sum_sub_distrib, ← sum_mul, ← mul_sum]; simp; /-> ⊢ (2 * ∑ i, f i) * c = 2 * c * ∑ i, f i -/ ring
lemma potL (x) : S2.potential x = SY.potential (CL x) - 0.015*∑ k, (0.023*∑ i, CL x i k)^2 := by
  have h := pairs fun i j => ‖x i-x j‖^2
  --> h : ∑ i, ∑ j, ‖x i - x j‖ ^ 2 = ∑ i, ‖x i - x i‖ ^ 2 + ∑ i, ∑ j < i, (‖x i - x j‖ ^ 2 + ‖x j - x i‖ ^ 2)
  have e (i j) : ‖x i-x j‖^2+‖x j-x i‖^2=2*‖x i-x j‖^2 := by rw [norm_sub_rev]; /-> ⊢ ‖x j - x i‖ ^ 2 + ‖x j - x i‖ ^ 2 = 2 * ‖x j - x i‖ ^ 2 -/ ring
  simp only [e, ← mul_sum, sub_self, norm_zero] at h
  --> h : ∑ i, ∑ j, ‖x i - x j‖ ^ 2 = ∑ x, 0 ^ 2 + 2 * ∑ i, ∑ i_1 < i, ‖x i - x i_1‖ ^ 2
  rw [pot, pot']; simp only [CLa, sub_sub_sub_cancel_right, ← mul_sum]
  --> ⊢ ∑ i, ∑ j < i, 1 / ‖x i - x j‖ + (1472e-5 ^ 2 / 2 * ∑ i, ‖x i‖ ^ 2 + 130134e-10 * ∑ i, ∑ i_1 < i, ‖x i - x i_1‖ ^ 2) = 23e-3 ^ 2 / 2 * ∑ i, ‖x i - (1 / 60) • ∑ j, x j‖ ^ 2 + ∑ i, ∑ j < i, 1 / ‖x i - x j‖ - 15e-3 * ∑ k, (23e-3 * ∑ i, (x i - (1 / 60) • ∑ j, x j).ofLp k) ^ 2
  generalize ∑ i, ∑ j ∈ Iio i, ‖x i-x j‖^2 = A at *
  --> A : ℝ;  h : ∑ i, ∑ j, ‖x i - x j‖ ^ 2 = ∑ x, 0 ^ 2 + 2 * A
  --> ⊢ ∑ i, ∑ j < i, 1 / ‖x i - x j‖ + (1472e-5 ^ 2 / 2 * ∑ i, ‖x i‖ ^ 2 + 130134e-10 * A) = …
  generalize ∑ i, ∑ j ∈ Iio i, 1/‖x i-x j‖ = B
  --> B : ℝ  ⊢ B + … = … + B - …
  simp only [nsq, Fin.sum_univ_three, PiLp.sub_apply, PiLp.smul_apply, WithLp.ofLp_sum, Finset.sum_apply, smul_eq_mul, sub_sq, sum_add_distrib, sum_sub_distrib, ← sum_mul, ← mul_sum, sum_const, card_univ, Fintype.card_fin, nsmul_eq_mul] at h ⊢
  --> h : ↑12 * ∑ x_1, (x x_1).ofLp 0 ^ 2 + ↑12 * ∑ x_1, (x x_1).ofLp 1 ^ 2 + ↑12 * ∑ x_1, (x x_1).ofLp 2 ^ 2 - ((2 * ∑ i, (x i).ofLp 0) * ∑ i, (x i).ofLp 0 + (2 * ∑ i, (x i).ofLp 1) * ∑ i, (x i).ofLp 1 + (2 * ∑ i, (x i).ofLp 2) * ∑ i, (x i).ofLp 2) + (↑12 * ∑ x_1, (x x_1).ofLp 0 ^ 2 + ↑12 * ∑ x_1, (x x_1).ofLp 1 ^ 2 + ↑12 * ∑ x_1, (x x_1).ofLp 2 ^ 2) = ↑12 * 0 ^ 2 + 2 * A
  --> ⊢ (long)
  push_cast at h ⊢
  --> h : 12 * ∑ x_1, (x x_1).ofLp 0 ^ 2 + 12 * ∑ x_1, (x x_1).ofLp 1 ^ 2 + 12 * ∑ x_1, (x x_1).ofLp 2 ^ 2 - … + (12 * ∑ x_1, (x x_1).ofLp 0 ^ 2 + 12 * ∑ x_1, (x x_1).ofLp 1 ^ 2 + 12 * ∑ x_1, (x x_1).ofLp 2 ^ 2) = 12 * 0 ^ 2 + 2 * A
  --> ⊢ (long)
  linear_combination (-0.0000130134/2) * h
lemma unc {ψ : Config 12 → ℝ} (h : Test ψ) (k) : 0.276 * ∫ x, ψ x^2 ≤ ∫ x, ((∑ i, pd (unitOf i k) ψ x)^2 + (0.023*∑ i, x i k)^2*ψ x^2) := by
  have d := h.smooth.differentiable (by simp)
  --> d : Differentiable ℝ ψ
  have b (i) : ∫ x, (∑ j, x j k) * (pd (unitOf i k) ψ x * ψ x + ψ x * pd (unitOf i k) ψ x) = -∫ x, ψ x^2 := by
    have := by_parts (f := fun x : Config 12 => ∑ j, x j k) (g := fun x => ψ x*ψ x) (by fun_prop) (by fun_prop) (unitOf i k)
    --> this : ∫ (x : Config 12), (∑ j, (x j).ofLp k) * pd (unitOf i k) (fun x => ψ x * ψ x) x = -∫ (x : Config 12), pd (unitOf i k) (fun x => ∑ j, (x j).ofLp k) x * (ψ x * ψ x)
    simp (disch := fun_prop) only [pd_mul, pd_sum, pd_coordOf] at this
    --> this : ∫ (x : Config 12), (∑ x_1, (x x_1).ofLp k) * (pd (unitOf i k) ψ x * ψ x + ψ x * pd (unitOf i k) ψ x) = -∫ (x : Config 12), (∑ x, if x = i ∧ True then 1 else 0) * (ψ x * ψ x)
    simpa [sq] using this
  trans ∫ x, -0.023 * ∑ i, (∑ j, x j k) * (pd (unitOf i k) ψ x * ψ x + ψ x * pd (unitOf i k) ψ x)
  --> ⊢ 0.276 * ∫ (x : Config 12), ψ x ^ 2 ≤ ∫ (x : Config 12), -23e-3 * ∑ i, (∑ j, (x j).ofLp k) * (pd (unitOf i k) ψ x * ψ x + ψ x * pd (unitOf i k) ψ x)
  · rw [integral_const_mul, integral_finsetSum _ (by intros; fun_prop)]; simp only [b]; simp; /-> ⊢ 0.276 * ∫ (x : Config 12), ψ x ^ 2 ≤ 23e-3 * (12 * ∫ (x : Config 12), ψ x ^ 2) -/ linarith
  --> ⊢ ∫ (x : Config 12), -23e-3 * ∑ i, (∑ j, (x j).ofLp k) * (pd (unitOf i k) ψ x * ψ x + ψ x * pd (unitOf i k) ψ x) ≤ …
  refine integral_mono (by fun_prop) (by fun_prop) fun x => ?_
  --> x : Config 12
  --> ⊢ -23e-3 * ∑ i, (∑ j, (x j).ofLp k) * (pd (unitOf i k) ψ x * ψ x + ψ x * pd (unitOf i k) ψ x) ≤ (∑ i, pd (unitOf i k) ψ x) ^ 2 + (23e-3 * ∑ i, (x i).ofLp k) ^ 2 * ψ x ^ 2
  simp only [← mul_sum, sum_add_distrib, ← sum_mul]
  --> ⊢ -23e-3 * ((∑ x_1, (x x_1).ofLp k) * ((∑ i, pd (unitOf i k) ψ x) * ψ x + ψ x * ∑ i, pd (unitOf i k) ψ x)) ≤ (∑ i, pd (unitOf i k) ψ x) ^ 2 + (23e-3 * ∑ x_1, (x x_1).ofLp k) ^ 2 * ψ x ^ 2
  nlinarith [sq_nonneg (∑ i, pd (unitOf i k) ψ x + 0.023*(∑ i, x i k)*ψ x)]
theorem com {E : ℝ} (H : ∀ ψ, S2.IsState ψ → E ≤ S2.energy ψ) : E + 0.01242 ≤ quantity := by
  refine reg.le_groundEnergy_iff.2 fun ψ h P => ?_
  --> ψ : (Fin 12 → Space) → ℝ;  h : Test ψ;  P : SY.Allowed ψ
  --> ⊢ (E + 1242e-5) * ∫ (x : Fin 12 → Space), ψ x ^ 2 ≤ SY.energy ψ
  have d := h.smooth.differentiable (by simp)
  --> d : Differentiable ℝ ψ
  have A := reg'.le_groundEnergy_iff.1 (reg'.le_groundEnergy_iff_states.2 H) (fun x => ψ (CL x)) (h.comp (.equiv CL) CL.contDiff) fun i j a b x => by
    --> i j : Fin 12;  a : i ≠ j;  b : ↑i < 6 ↔ ↑j < 6;  x : Fin 12 → Space
    --> ⊢ (fun x => ψ (CL x)) (x ∘ ⇑(Equiv.swap i j)) = -(fun x => ψ (CL x)) x
    refine .trans (congrArg ψ ?_) (P i j a b _)
    --> ⊢ CL (x ∘ ⇑(Equiv.swap i j)) = CL x ∘ ⇑(Equiv.swap i j)
    funext l; /-> l : Fin 12  ⊢ CL (x ∘ ⇑(Equiv.swap i j)) l = (CL x ∘ ⇑(Equiv.swap i j)) l -/ simp only [CLa, Function.comp, Equiv.sum_comp]
  --> A : E * ∫ (x : Fin 12 → Space), ψ (CL x) ^ 2 ≤ S2.energy fun x => ψ (CL x)
  have i0 : (volume : Measure (Config 12)).IsAddHaarMeasure := inferInstance
  have i1 := CL.isAddHaarMeasure_map (volume : Measure (Config 12))
  --> i1 : (Measure.map (⇑CL) volume).IsAddHaarMeasure
  have i2 := i1.toIsFiniteMeasureOnCompacts
  --> i2 : IsFiniteMeasureOnCompacts (Measure.map (⇑CL) volume)
  have i3 := i1.toIsAddLeftInvariant
  --> i3 : (Measure.map (⇑CL) volume).IsAddLeftInvariant
  obtain ⟨c, hc, I⟩ : ∃ c : ℝ, 0 < c ∧ ∀ G : Config 12 → ℝ, ∫ x, G (CL x) = c * ∫ x, G x := by
    refine ⟨(Measure.map CL volume).addHaarScalarFactor (volume : Measure (Config 12)), by exact_mod_cast Measure.addHaarScalarFactor_pos_of_isAddHaarMeasure _ _, fun G => ?_⟩
    --> G : Config 12 → ℝ
    --> ⊢ ∫ (x : Config 12), G (CL x) = ↑((Measure.map (⇑CL) volume).addHaarScalarFactor volume) * ∫ (x : Config 12), G x
    refine (CL.toHomeomorph.measurableEmbedding.integral_map G).symm.trans ?_
    --> ⊢ ∫ (y : Config 12), G y ∂Measure.map (⇑CL.toHomeomorph) volume = …
    change ∫ x, G x ∂(Measure.map CL volume) = _
    --> ⊢ ∫ (x : Config 12), G x ∂Measure.map (⇑CL) volume = …
    conv_lhs => rw [Measure.isAddLeftInvariant_eq_smul (Measure.map CL volume) volume]
    --> ⊢ ∫ (x : Config 12), G x ∂… volume • volume = ↑((Measure.map (⇑CL) volume).addHaarScalarFactor volume) * ∫ (x : Config 12), G x
    rw [integral_smul_nnreal_measure]; /-> ⊢ … • ∫ (x : Config 12), G x ∂volume = … -/ rfl
  have D (i k x) : pd (unitOf i k) (fun x => ψ (CL x)) x = pd (unitOf i k) ψ (CL x) - 1/60*∑ j, pd (unitOf j k) ψ (CL x) := by
    have : CL (unitOf i k) = unitOf i k - (1/60:ℝ) • ∑ j, unitOf j k := by funext l; /-> l : Fin 12  ⊢ CL (unitOf i k) l = (unitOf i k - (1 / 60) • ∑ j, unitOf j k) l -/ simp [CLa, unitOf, Finset.sum_apply]
    unfold pd; rw [show (fun x => ψ (CL x)) = ψ ∘ CL from rfl, CL.comp_right_fderiv]; /-> ⊢ (fderiv ℝ ψ (CL x) ∘SL ↑CL) (unitOf i k) = (fderiv ℝ ψ (CL x)) (unitOf i k) - 1 / 60 * ∑ j, (fderiv ℝ ψ (CL x)) (unitOf j k) -/ simp [this]
  have B : S2.energy (fun x => ψ (CL x)) = c * ∫ x, (kinetic SY.mass ψ x + SY.potential x*ψ x^2) - 0.015*∑ k, ((∑ i, pd (unitOf i k) ψ x)^2 + (0.023*∑ i, x i k)^2*ψ x^2) := by
    rw [← I, Particles.energy]; congr 1; ext x
    --> x : Fin 12 → Space
    --> ⊢ kinetic S2.mass (fun x => ψ (CL x)) x + S2.potential x * ψ (CL x) ^ 2 = kinetic SY.mass ψ (CL x) + SY.potential (CL x) * ψ (CL x) ^ 2 - 15e-3 * ∑ k, ((∑ i, pd (unitOf i k) ψ (CL x)) ^ 2 + (23e-3 * ∑ i, (CL x i).ofLp k) ^ 2 * ψ (CL x) ^ 2)
    simp only [kinetic_eq, mass, mass', gradSqOf, D, potL, Fin.sum_univ_three, ← sum_div, sum_add_distrib, shs]; ring
  have w := reg.weight
  --> w : Weight SY.potential
  rw [B, I fun x => ψ x^2, mul_left_comm, mul_le_mul_iff_right₀ hc, integral_sub (by fun_prop) (by fun_prop), integral_const_mul, integral_finsetSum _ (by intros; fun_prop), Fin.sum_univ_three] at A
  unfold Particles.energy
  --> ⊢ … ≤ ∫ (x : Fin 12 → Space), kinetic SY.mass ψ x + SY.potential x * ψ x ^ 2
  linarith [unc h 0, unc h 1, unc h 2]
end W
end
end

-- Module Low
def Low.Facts : Prop :=
  (∀ «z» : ℕ, «z» < (2 : ℕ) → (∀ «k» : ℕ, «k» < (42 : ℕ) → (∀ «i» : ℕ, «i» < (Numerics.«nb» «k») → (∀ «j» : ℕ, «j» < (Numerics.«nb» «k») → ((|(Numerics.«XX» «z» «k» «i» «j»)|) ≤ (100000 : ℝ)))))) ∧
  (∀ «k» : ℕ, «k» < (42 : ℕ) → (∀ «i» : ℕ, «i» < (Numerics.«nb» «k») → (∀ «j» … (the rest restates the numerics in Lean)
section
noncomputable section
namespace W
open QM Finset Numerics
abbrev SO := SpinOrbitals (· % 2) (spinCount 12 6)
variable (m : SO)
def g1 (p r : ℕ) := ∑ a ∈ range 2, m.γ (2*p+a) (2*r+a)
def g2 : T4 := fun p q r s => ∑ a ∈ range 2, ∑ b ∈ range 2, m.Γ (2*p+a) (2*q+b) (2*r+a) (2*s+b)
def P1 (A : ℕ → ℕ → ℝ) := ∑ p ∈ range 286, ∑ r ∈ range 286, A p r * g1 m p r
lemma g2s (p q r s) : g2 m q p s r = g2 m p q r s := by
  unfold g2; rw [sum_comm]; refine sc fun a _ => sc fun b _ => ?_
  --> a : ℕ;  x✝¹ : a < 2;  b : ℕ;  x✝ : b < 2
  --> ⊢ SpinOrbitals.Γ m (2 * q + b) (2 * p + a) (2 * s + b) (2 * r + a) = SpinOrbitals.Γ m (2 * p + a) (2 * q + b) (2 * r + a) (2 * s + b)
  rw [m.Γ_swap_left, m.Γ_swap_right, neg_neg]
lemma g2b (p q r s) : |g2 m p q r s| ≤ 4 := by
  have h (p) (u : Fock) : ‖m.a p u‖ ≤ ‖u‖ := by
    have := m.inner_c p p u u
    --> this : inner ℝ ((m.c p) u) ((m.c p) u) = SpinOrbitals.δ p p * inner ℝ u u - inner ℝ ((m.a p) u) ((m.a p) u)
    simp only [SpinOrbitals.δ, if_true, real_inner_self_eq_norm_sq] at this
    --> this : ‖(m.c p) u‖ ^ 2 = 1 * ‖u‖ ^ 2 - ‖(m.a p) u‖ ^ 2
    exact le_of_sq_le_sq (by linarith [sq_nonneg ‖m.c p u‖]) (norm_nonneg _)
  have n : ‖m.Ψ‖ ≤ 1 := le_of_sq_le_sq (by rw [← real_inner_self_eq_norm_sq, m.normal]; simp) zero_le_one
  have k (p q) := (h p _).trans ((h q _).trans n)
  --> k : ∀ (p q : ℕ), ‖(m.a p) ((m.a q) m.Ψ)‖ ≤ 1
  exact (ac fun a _ => ac fun b _ => (abs_real_inner_le_norm _ _).trans (mul_le_one₀ (k _ _) (norm_nonneg _) (k _ _))).trans (by norm_num)
def vv (a b p q : ℕ) : Fock := m.c (2*q+b) (m.a (2*p+a) m.Ψ)
lemma vvi (a b c d p q r s) (hb : b < 2) (hd : d < 2) : inner ℝ (vv m a b p q) (vv m c d r s) = (if b=d then kd q s else 0) * m.γ (2*p+a) (2*r+c) - m.Γ (2*p+a) (2*s+d) (2*r+c) (2*q+b) := by
  rw [vv, vv, m.G]; congr 2; simp only [SpinOrbitals.δ, kde]; /-> ⊢ (if 2 * q + b = 2 * s + d then 1 else 0) = if b = d then if q = s then 1 else 0 else 0 -/ grind
def OO (z k M e p q : ℕ) := WW k M p q * FF z k (ps k (sh p) (sh q)) e
def OV (z : ℕ) (v : ℕ → ℕ → Fock) (k M e : ℕ) : Fock := ∑ p ∈ range 286, ∑ q ∈ range 286, OO z k M e p q • v p q
lemma gsq (A : Ang.Facts) (z) (v : ℕ → ℕ → Fock) : PR (Ob (XX z)) (fun p q r s => inner ℝ (v p q) (v r s)) = ∑ k ∈ range 42, ∑ M ∈ range 84, ∑ e ∈ range (rk z k), ‖OV z v k M e‖^2 := by
  have this (k M e : ℕ) : ‖OV z v k M e‖^2 = S4 fun p q r s => OO z k M e p q*OO z k M e r s*inner ℝ (v p q) (v r s) := by
    rw [← real_inner_self_eq_norm_sq, OV]; simp only [sum_inner]; simp only [inner_sum, real_inner_smul_left, real_inner_smul_right, S4]; /-> ⊢ ∑ x ∈ range 286, ∑ x_1 ∈ range 286, ∑ x_2 ∈ range 286, ∑ x_3 ∈ range 286, OO z k M e x_2 x_3 * (OO z k M e x x_1 * inner ℝ (v x x_1) (v x_2 x_3)) = ∑ x ∈ range 286, ∑ x_1 ∈ range 286, ∑ x_2 ∈ range 286, ∑ x_3 ∈ range 286, OO z k M e x x_1 * OO z k M e x_2 x_3 * inner ℝ (v x x_1) (v x_2 x_3) -/ sr
  simp only [this, ← S4s, ← sum_mul]
  --> ⊢ … = S4 fun p q r s => (∑ i ∈ range 42, ∑ i_1 ∈ range 84, ∑ i_2 ∈ range (rk z i), OO z i i_1 i_2 p q * OO z i i_1 i_2 r s) * inner ℝ (v p q) (v r s)
  refine S4c fun p hp q hq r hr s hs => congrArg (· * _) (sc fun k hk => ?_)
  --> p : ℕ;  hp : p < 286;  q : ℕ;  hq : q < 286;  r : ℕ;  hr : r < 286;  s : ℕ;  hs : s < 286;  k : ℕ
  --> hk : k < 42
  --> ⊢ (fun k a b c d => XX z k (ps k a b) (ps k c d)) k (sh p) (sh q) (sh r) (sh s) * TT k (an p) (an q) (an r) (an s) = ∑ i ∈ range 84, ∑ i_1 ∈ range (rk z k), OO z k i i_1 p q * OO z k i i_1 r s
  simp only [XX, psl A hk hp hq, psl A hk hr hs, and_self, if_true, TTe A hp hq, sum_mul_sum, OO]; rw [sum_comm]; /-> ⊢ ∑ y ∈ range 84, ∑ x ∈ range (rk z k), FF z k (ps k (sh p) (sh q)) x * FF z k (ps k (sh r) (sh s)) x * (WW k y p q * WW k y r s) = ∑ i ∈ range 84, ∑ i_1 ∈ range (rk z k), WW k i p q * FF z k (ps k (sh p) (sh q)) i_1 * (WW k i r s * FF z k (ps k (sh r) (sh s)) i_1) -/ sr
lemma gone (z) : P1 m (Gone z) = PR (Ob (XX z)) fun p q r s => kd q s*g1 m p r := by
  refine .trans (sc fun p _ => sc fun r _ => ?_) (S23 _).symm
  --> p : ℕ;  x✝¹ : p < 286;  r : ℕ;  x✝ : r < 286
  --> ⊢ Gone z p r * g1 m p r = ∑ r_1 ∈ range 286, ∑ s ∈ range 286, (fun p q r s => Ob (XX z) p r q s * (fun p q r s => kd q s * g1 m p r) p r q s) p r r_1 s
  rw [Gone, sum_mul]; refine sc fun q hq => ?_
  --> q : ℕ;  hq : q < 286
  --> ⊢ (if hit (an p) (an q) (an r) (an q) = 0 then 0 else ∑ k ∈ range 42, XX z k (ps k (sh p) (sh q)) (ps k (sh r) (sh q)) * TT k (an p) (an q) (an r) (an q)) * g1 m p r = ∑ s ∈ range 286, … p r q s
  simp only [mul_left_comm _ (kd _ _), ks hq]; congr 1
  --> ⊢ … = Ob (XX z) p q r q
  split_ifs with h
  --> h : hit (an p) (an q) (an r) (an q) = 0  ⊢ 0 = Ob (XX z) p q r q
  · simp [Ob, Op, hit0 h]
  --> h : ¬hit (an p) (an q) (an r) (an q) = 0  ⊢ … = Ob (XX z) p q r q
  · rfl
lemma gch (A : Ang.Facts) : 0 ≤ P1 m (Gone 0) + PR (Ob (XX 0)) (fun p q r s => g2 m p s q r) + 2*P1 m lin + ∑ e ∈ range (rk 0 0), bv e^2 := by
  let v (p q) := vv m 0 0 p q + vv m 1 1 p q
  have h : P1 m (Gone 0) + PR (Ob (XX 0)) (fun p q r s => g2 m p s q r) = PR (Ob (XX 0)) (fun p q r s => inner ℝ (v p q) (v r s)) := by
    simp only [gone, PR, ← S4a, ← mul_add]; refine S4c fun p _ q _ r _ s _ => congrArg _ ?_
    --> p : ℕ;  x✝³ : p < 286;  q : ℕ;  x✝² : q < 286;  r : ℕ;  x✝¹ : r < 286;  s : ℕ;  x✝ : s < 286
    --> ⊢ kd q s * g1 m p r + g2 m p s q r = inner ℝ (v p q) (v r s)
    have e (a b c d) := m.Γ_swap_right a b (2*q+c) (2*r+d)
    --> e : ∀ (a b c d : ℕ), SpinOrbitals.Γ m a b (2 * q + c) (2 * r + d) = -SpinOrbitals.Γ m a b (2 * r + d) (2 * q + c)
    simp (disch := omega) only [v, inner_add_left, inner_add_right, vvi, g1, g2, sum_range_succ, sum_range_zero, e]; simp; ring
  have a : ∑ e ∈ range (rk 0 0), ‖OV 0 v 0 0 e‖^2 ≤ ∑ k ∈ range 42, ∑ M ∈ range 84, ∑ e ∈ range (rk 0 k), ‖OV 0 v k M e‖^2 := by
    refine le_trans ?_ (single_le_sum (by intros; positivity) (show 0 ∈ range 42 by simp))
    --> ⊢ ∑ e ∈ range (rk 0 0), ‖OV 0 v 0 0 e‖ ^ 2 ≤ ∑ M ∈ range 84, ∑ e ∈ range (rk 0 0), ‖OV 0 v 0 M e‖ ^ 2
    exact single_le_sum (f := fun M => ∑ e ∈ range (rk 0 0), ‖OV 0 v 0 M e‖^2) (by intros; positivity) (by simp)
  have i (p q) : inner ℝ (v p q) m.Ψ = g1 m p q := by simp [v, vv, inner_add_left, m.adjoint, g1, sum_range_succ, SpinOrbitals.γ]
  have b : P1 m lin = ∑ e ∈ range (rk 0 0), bv e*inner ℝ (OV 0 v 0 0 e) m.Ψ := by
    simp only [OV, sum_inner, real_inner_smul_left, i, P1, lin, mul_sum, sum_mul, OO, WW]; rw [c2]; /-> ⊢ ∑ c ∈ range (rk 0 0), ∑ a ∈ range 286, ∑ b ∈ range 286, bv c * (ww 0 0 (an a) (an b) * FF 0 0 (ps 0 (sh a) (sh b)) c) * g1 m a b = ∑ x ∈ range (rk 0 0), ∑ x_1 ∈ range 286, ∑ i ∈ range 286, bv x * (ww 0 0 (an x_1) (an i) * FF 0 0 (ps 0 (sh x_1) (sh i)) x * g1 m x_1 i) -/ sr
  have c : 0 ≤ ∑ e ∈ range (rk 0 0), ‖OV 0 v 0 0 e + bv e • m.Ψ‖^2 := by positivity
  have n : ‖m.Ψ‖^2 = 1 := by rw [← real_inner_self_eq_norm_sq, m.normal]
  simp only [norm_add_sq_real, real_inner_smul_right, norm_smul, mul_pow, n, Real.norm_eq_abs, sq_abs, mul_one, sum_add_distrib, ← mul_sum] at c
  --> c : 0 ≤ ∑ x ∈ range (rk 0 0), ‖OV 0 v 0 0 x‖ ^ 2 + 2 * ∑ i ∈ range (rk 0 0), bv i * inner ℝ (OV 0 v 0 0 i) m.Ψ + ∑ x ∈ range (rk 0 0), bv x ^ 2
  rw [h, gsq A]; /-> ⊢ 0 ≤ ∑ k ∈ range 42, ∑ M ∈ range 84, ∑ e ∈ range (rk 0 k), ‖OV 0 v k M e‖ ^ 2 + 2 * P1 m lin + ∑ e ∈ range (rk 0 0), bv e ^ 2 -/ linarith only [a, b, c]
lemma gsp (A : Ang.Facts) : 0 ≤ 3*P1 m (Gone 1) - PR (Ob (XX 1)) (fun p q r s => g2 m p s q r) - 2*PR (Ob (XX 1)) (fun p q r s => g2 m p s r q) := by
  have h (v : ℕ → ℕ → Fock) : 0 ≤ PR (Ob (XX 1)) (fun p q r s => inner ℝ (v p q) (v r s)) := by rw [gsq A]; /-> ⊢ 0 ≤ ∑ k ∈ range 42, ∑ M ∈ range 84, ∑ e ∈ range (rk 1 k), ‖OV 1 v k M e‖ ^ 2 -/ positivity
  refine (add_nonneg (h fun p q => vv m 0 0 p q - vv m 1 1 p q) (mul_nonneg zero_le_two (add_nonneg (h (vv m 0 1)) (h (vv m 1 0))))).trans_eq ?_
  --> ⊢ (PR (Ob (XX 1)) fun p q r s => inner ℝ (vv m 0 0 p q - vv m 1 1 p q) (vv m 0 0 r s - vv m 1 1 r s)) + 2 * ((PR (Ob (XX 1)) fun p q r s => inner ℝ (vv m 0 1 p q) (vv m 0 1 r s)) + PR (Ob (XX 1)) fun p q r s => inner ℝ (vv m 1 0 p q) (vv m 1 0 r s)) = …
  simp only [gone, PR, ← S4a, ← S4k, ← S4b]; refine S4c fun p _ q _ r _ s _ => ?_
  --> p : ℕ;  x✝³ : p < 286;  q : ℕ;  x✝² : q < 286;  r : ℕ;  x✝¹ : r < 286;  s : ℕ;  x✝ : s < 286
  --> ⊢ Ob (XX 1) p q r s * … + 2 * (Ob (XX 1) p q r s * … + Ob (XX 1) p q r s * …) = 3 * (Ob (XX 1) p q r s * (kd q s * g1 m p r)) - Ob (XX 1) p q r s * g2 m p s q r - 2 * (Ob (XX 1) p q r s * g2 m p s r q)
  have e (a b c d) := m.Γ_swap_right a b (2*q+c) (2*r+d)
  --> e : ∀ (a b c d : ℕ), SpinOrbitals.Γ m a b (2 * q + c) (2 * r + d) = -SpinOrbitals.Γ m a b (2 * r + d) (2 * q + c)
  simp (disch := omega) only [inner_sub_left, inner_sub_right, vvi, g1, g2, sum_range_succ, sum_range_zero, e]; simp; ring
lemma crs (A : Ang.Facts) {X} (h : Bd X) (G : T4) (g : ∀ p q r s, |G p q r s| ≤ 4) : |PR (Ob X) (fun p q r s => G p s q r) - PR (Op (Cr X)) G| ≤ 1e-9 := by
  have : PR (Ob X) (fun p q r s => G p s q r) = PR (fun p q r s => Ob X p r s q) G := (S34 _).trans (S23 _)
  rw [this]; /-> ⊢ |PR (fun p q r s => Ob X p r s q) G - PR (Op (Cr X)) G| ≤ 1e-9 -/ exact (PRn (cross A h) fun p _ q _ r _ s _ => g p q r s).trans (by norm_num)
lemma img (b) (f : ℕ → ℝ) : ∑ r ∈ (range 286).image (2*·+b), f r = ∑ q ∈ range 286, f (2*q+b) := sum_image fun _ _ _ _ h => by simpa using h
lemma imgs {b} (h : b < 2) : ∀ r ∈ (range 286).image (2*·+b), r%2=b := by
  intro r hr; obtain ⟨q, -, rfl⟩ := mem_image.1 hr; /-> q : ℕ;  hr : 2 * q + b ∈ image (fun x => 2 * x + b) (range 286)  ⊢ (2 * q + b) % 2 = b -/ omega
lemma eta : psd 286 fun p r => 11*g1 m p r - ∑ q ∈ range 286, g2 m p q r q := by
  have h (a b) (hb : b < 2) := m.psd_contraction b (imgs hb) 286 (2*·+a)
  --> h : ∀ (a b : ℕ), b < 2 → psd 286 fun i j => (↑(spinCount 12 6 b) - SpinOrbitals.δ ((2 * j + a) % 2) b) * SpinOrbitals.γ m (2 * i + a) (2 * j + a) - ∑ r ∈ image (fun x => 2 * x + b) (range 286), SpinOrbitals.Γ m (2 * i + a) r (2 * j + a) r
  refine psd_congr (psd_add (psd_add (h 0 0 two_pos) (h 0 1 one_lt_two)) (psd_add (h 1 0 two_pos) (h 1 1 one_lt_two))) fun p _ r _ => ?_
  --> p : ℕ;  x✝¹ : p < 286;  r : ℕ;  x✝ : r < 286  ⊢ (long)
  simp only [img, g1, g2, sum_range_succ _ 1, sum_range_one, sum_add_distrib]
  simp [spinCount, SpinOrbitals.δ]; ring
lemma trc : ∑ p ∈ range 286, g1 m p p ≤ 12 := by
  have a := m.trace_le 0 (imgs two_pos); have b := m.trace_le 1 (imgs one_lt_two)
  --> a : ∑ r ∈ image (fun x => 2 * x + 0) (range 286), SpinOrbitals.γ m r r ≤ ↑(spinCount 12 6 0)
  --> b : ∑ r ∈ image (fun x => 2 * x + 1) (range 286), SpinOrbitals.γ m r r ≤ ↑(spinCount 12 6 1)
  rw [img] at a b
  --> a : ∑ q ∈ range 286, SpinOrbitals.γ m (2 * q + 0) (2 * q + 0) ≤ ↑(spinCount 12 6 0)
  --> b : ∑ q ∈ range 286, SpinOrbitals.γ m (2 * q + 1) (2 * q + 1) ≤ ↑(spinCount 12 6 1)
  simp only [g1, sum_range_succ _ 1, sum_range_one, sum_add_distrib]
  --> ⊢ ∑ x ∈ range 286, SpinOrbitals.γ m (2 * x + 0) (2 * x + 0) + ∑ x ∈ range 286, SpinOrbitals.γ m (2 * x + 1) (2 * x + 1) ≤ 12
  norm_num [spinCount] at a b ⊢; /-> a : ∑ x ∈ range 286, SpinOrbitals.γ m (2 * x) (2 * x) ≤ 6;  b : ∑ q ∈ range 286, SpinOrbitals.γ m (2 * q + 1) (2 * q + 1) ≤ 6  ⊢ ∑ x ∈ range 286, SpinOrbitals.γ m (2 * x) (2 * x) + … ≤ 12 -/ linarith
lemma PRl (X Y Z U : ℕ → T4) (G) : PR (Op fun k a b c d => X k a b c d - (Y k a b c d+2*Z k a b c d)/3 - U k a b c d) G = PR (Op X) G - 1/3*(PR (Op Y) G+2*PR (Op Z) G) - PR (Op U) G := by
  simp only [PR, ← S4k, ← S4a, ← S4b]; refine S4c fun _ _ _ _ _ _ _ _ => ?_
  --> x✝⁷ : ℕ;  x✝⁶ : x✝⁷ < 286;  x✝⁵ : ℕ;  x✝⁴ : x✝⁵ < 286;  x✝³ : ℕ;  x✝² : x✝³ < 286;  x✝¹ : ℕ
  --> x✝ : x✝¹ < 286
  --> ⊢ Op (fun k a b c d => …) x✝⁷ x✝⁵ x✝³ x✝¹ * G x✝⁷ x✝⁵ x✝³ x✝¹ = Op X x✝⁷ x✝⁵ x✝³ x✝¹ * G x✝⁷ x✝⁵ x✝³ x✝¹ - 1 / 3 * (Op Y x✝⁷ x✝⁵ x✝³ x✝¹ * G x✝⁷ x✝⁵ x✝³ x✝¹ + 2 * (Op Z x✝⁷ x✝⁵ x✝³ x✝¹ * G x✝⁷ x✝⁵ x✝³ x✝¹)) - Op U x✝⁷ x✝⁵ x✝³ x✝¹ * G x✝⁷ x✝⁵ x✝³ x✝¹
  simp only [Op, sum_mul, mul_sum, ← sum_add_distrib, ← sum_sub_distrib]; sr
variable (F : Low.Facts) (A : Ang.Facts)
include F A
lemma alg : lE - 0.01242 ≤ 12*0.184 + 66*c0 - P1 m hh + PR (Ob (Bk Z1)) (g2 m)/2 := by
  obtain ⟨f1, -, -, -, f5, f6, f7, f8, -⟩ := F
  --> f1 : ∀ z < 2, ∀ k < 42, ∀ i < nb k, ∀ j < nb k, |XX z k i j| ≤ 100000
  --> f5 : ∀ a < 36, ∀ c < 36, |Ys a c| ≤ 100000 ∧ (ls a = ls c ∨ Ys a c = 0)
  --> f6 : (psd 286 fun p r => YY p r) ∧ ∀ p < 286, ∀ r < 286, YY p r = YY r p
  --> f7 : psd 286 fun p r => (if p = r then nu else 0) - (hh p r + Gone 0 p r + Gone 1 p r + 2 * lin p r + 11 * YY p r)
  --> f8 : 0 ≤ nu ∧ lE ≤ 12 * 0.184 + 66 * c0 - 12 * nu - ∑ r ∈ range (rk 0 0), bv r ^ 2 - 1e-8 + 1242e-5
  have z1 : PR (Ob (Bk Z1)) (g2 m) = 2*PR (Op Z0) (g2 m) := by
    have := PRf A Z0 (g2 m)
    --> this : (PR (Op Z0) fun p q r s => g2 m q p s r) = PR (Op fun k a b c d => Z0 k b a d c) (g2 m)
    rw [show (fun p q r s => g2 m q p s r) = g2 m by ext; apply g2s] at this
    --> this : PR (Op Z0) (g2 m) = PR (Op fun k a b c d => Z0 k b a d c) (g2 m)
    rw [PRb A, two_mul]; nth_rw 2 [this]
    --> ⊢ PR (Op Z1) (g2 m) = PR (Op Z0) (g2 m) + PR (Op fun k a b c d => Z0 k b a d c) (g2 m)
    simp only [PR, ← S4a, ← add_mul, Op, ← sum_add_distrib, Z1]
  have z2 : PR (Op Z0) (g2 m) = _ := PRl (Cr (XX 0)) (Cr (XX 1)) (fun k a b c d => sg k*Cr (XX 1) k a b d c) (fun k a b c d => Ys a c*kd b d) _
  --> z2 : PR (Op Z0) (g2 m) = PR (Op (Cr (XX 0))) (g2 m) - 1 / 3 * (PR (Op (Cr (XX 1))) (g2 m) + 2 * PR (Op fun k a b c d => sg k * Cr (XX 1) k a b d c) (g2 m)) - PR (Op fun k a b c d => Ys a c * kd b d) (g2 m)
  rw [← PR34 A] at z2
  --> z2 : PR (Op Z0) (g2 m) = PR (Op (Cr (XX 0))) (g2 m) - 1 / 3 * (PR (Op (Cr (XX 1))) (g2 m) + 2 * PR (Op (Cr (XX 1))) fun p q r s => g2 m p q s r) - …
  have c1 := abs_le.1 (crs A (f1 0 two_pos) _ (g2b m))
  --> c1 : -1e-9 ≤ (PR (Ob (XX 0)) fun p q r s => g2 m p s q r) - PR (Op (Cr (XX 0))) (g2 m) ∧ (PR (Ob (XX 0)) fun p q r s => g2 m p s q r) - PR (Op (Cr (XX 0))) (g2 m) ≤ 1e-9
  have c2 := abs_le.1 (crs A (f1 1 one_lt_two) _ (g2b m))
  --> c2 : -1e-9 ≤ (PR (Ob (XX 1)) fun p q r s => g2 m p s q r) - PR (Op (Cr (XX 1))) (g2 m) ∧ (PR (Ob (XX 1)) fun p q r s => g2 m p s q r) - PR (Op (Cr (XX 1))) (g2 m) ≤ 1e-9
  have c3 := abs_le.1 (crs A (f1 1 one_lt_two) (fun p q r s => g2 m p q s r) fun _ _ _ _ => g2b ..)
  --> c3 : (-1e-9 ≤ (PR (Ob (XX 1)) fun p q r s => g2 m p s r q) - PR (Op (Cr (XX 1))) fun p q r s => g2 m p q s r) ∧ ((PR (Ob (XX 1)) fun p q r s => g2 m p s r q) - PR (Op (Cr (XX 1))) fun p q r s => g2 m p q s r) ≤ 1e-9
  have y1 := PRn (A := Op fun k a b c d => Ys a c*kd b d) (B := fun p q r s => YY p r*kd q s) (e := 1e-20) (fun p hp q hq r hr s hs => by
    --> p : ℕ;  hp : p < 286;  q : ℕ;  hq : q < 286;  r : ℕ;  hr : r < 286;  s : ℕ;  hs : s < 286
    --> ⊢ |Op (fun k a b c d => Ys a c * kd b d) p q r s - YY p r * kd q s| ≤ 1e-20
    obtain ⟨b, z⟩ := f5 _ (A.1 p hp).1 _ (A.1 r hr).1
    --> b : |Ys (sh p) (sh r)| ≤ 100000;  z : ls (sh p) = ls (sh r) ∨ Ys (sh p) (sh r) = 0
    simp only [Op, YY, ← mul_sum]; rw [A.2.2.2.2.2.2.1 q hq s hs, kde (sh q)]
    --> ⊢ |(Ys (sh p) (sh r) * if sh q = sh s then 1 else 0) * ∑ i ∈ range 42, TT i (an p) (an q) (an r) (an s) - Ys (sh p) (sh r) * kd (an p) (an r) * ((if sh q = sh s then 1 else 0) * kd (an q) (an s))| ≤ 1e-20
    split_ifs with e; swap
    --> e : ¬sh q = sh s
    --> ⊢ |Ys (sh p) (sh r) * 0 * … - Ys (sh p) (sh r) * kd (an p) (an r) * (0 * kd (an q) (an s))| ≤ 1e-20
    · norm_num
    --> e : sh q = sh s
    --> ⊢ |Ys (sh p) (sh r) * 1 * … - Ys (sh p) (sh r) * kd (an p) (an r) * (1 * kd (an q) (an s))| ≤ 1e-20
    rcases z with z|z; swap
    --> z : Ys (sh p) (sh r) = 0
    · norm_num [z]
    --> z : ls (sh p) = ls (sh r)
    have := A.2.2.2.2.2.1 _ (anl A hp) _ (anl A hq) _ (anl A hr) _ (anl A hs)
    --> this : lo (an p) ≠ lo (an r) ∨ lo (an q) ≠ lo (an s) ∨ |∑ k ∈ range 42, TT k (an p) (an q) (an r) (an s) - kd (an p) (an r) * kd (an q) (an s)| ≤ 1e-25
    simp only [(A.1 _ hp).2.2, (A.1 _ hq).2.2, (A.1 _ hr).2.2, (A.1 _ hs).2.2, e, z, ne_eq, not_true, false_or] at this
    --> this : |∑ k ∈ range 42, TT k (an p) (an q) (an r) (an s) - kd (an p) (an r) * kd (an q) (an s)| ≤ 1e-25
    exact le_of_eq_of_le (by congr 1; ring) ((am b this).trans (by norm_num))) fun p _ q _ r _ s _ => g2b m p q r s
  --> y1 : |PR (Op fun k a b c d => Ys a c * kd b d) (g2 m) - PR (fun p q r s => YY p r * kd q s) (g2 m)| ≤ 286 ^ 4 * 1e-20 * 4
  have y2 : 0 ≤ 11*P1 m YY - PR (fun p q r s => YY p r*kd q s) (g2 m) := by
    refine (psd_trace (eta m) f6.1 f6.2).trans_eq ?_
    --> ⊢ ∑ i ∈ range 286, ∑ j ∈ range 286, (11 * g1 m i j - ∑ q ∈ range 286, g2 m i q j q) * YY i j = …
    rw [PR, S23]; simp only [P1, S4, mul_sum, sub_mul, sum_sub_distrib, sum_mul]; congr 1
    --> ⊢ ∑ x ∈ range 286, ∑ x_1 ∈ range 286, 11 * g1 m x x_1 * YY x x_1 = ∑ x ∈ range 286, ∑ i ∈ range 286, 11 * (YY x i * g1 m x i)
    · sr
    --> ⊢ ∑ x ∈ range 286, ∑ x_1 ∈ range 286, ∑ i ∈ range 286, g2 m x i x_1 i * YY x x_1 = ∑ x ∈ range 286, ∑ x_1 ∈ range 286, ∑ x_2 ∈ range 286, ∑ x_3 ∈ range 286, YY x x_1 * kd x_2 x_3 * g2 m x x_2 x_1 x_3
    refine sc fun p _ => sc fun r _ => sc fun q hq => ?_
    --> p : ℕ;  x✝¹ : p < 286;  r : ℕ;  x✝ : r < 286;  q : ℕ;  hq : q < 286
    --> ⊢ g2 m p q r q * YY p r = ∑ x ∈ range 286, YY p r * kd q x * g2 m p q r x
    simp only [mul_assoc, ← mul_sum, ks hq]; /-> ⊢ g2 m p q r q * YY p r = YY p r * g2 m p q r q -/ ring
  have o : P1 m hh + P1 m (Gone 0) + P1 m (Gone 1) + 2*P1 m lin + 11*P1 m YY ≤ nu*∑ p ∈ range 286, g1 m p p := by
    have h (a) := Fock.sum_inner_nonneg f7 fun p => m.a (2*p+a) m.Ψ
    --> h : ∀ (a : ℕ), 0 ≤ ∑ i ∈ range 286, ∑ j ∈ range 286, ((if i = j then nu else 0) - (hh i j + Gone 0 i j + Gone 1 i j + 2 * lin i j + 11 * YY i j)) * inner ℝ ((m.a (2 * i + a)) m.Ψ) ((m.a (2 * j + a)) m.Ψ)
    have e : nu*∑ p ∈ range 286, g1 m p p = P1 m fun p r => if p=r then nu else 0 := by
      rw [mul_sum]; /-> ⊢ ∑ i ∈ range 286, nu * g1 m i i = P1 m fun p r => if p = r then nu else 0 -/ exact sc fun p hp => by simp only [ite_mul, zero_mul, si hp]
    rw [← sub_nonneg, e]; refine (add_nonneg (h 0) (h 1)).trans_eq ?_
    simp only [P1, g1, sum_range_succ _ 1, sum_range_one, mul_sum, ← sum_add_distrib, ← sum_sub_distrib, SpinOrbitals.γ]; sr
  linarith only [z1, z2, c1.1, c1.2, c2.1, c2.2, c3.1, c3.2, (abs_le.1 y1).2, y2, o, f8.2, mul_le_mul_of_nonneg_left (trc m) f8.1, gch m A, gsp m A]
variable (I : Itg.Facts) (M : Mom.Facts)
include I M
lemma twob {u : Config 2 → ℝ} (hu : Test u) : PR (Ob (Bk Z1)) (fun p q r s => (∫ y, fo p (y 0)*fo q (y 1)*u y)*∫ y, fo r (y 0)*fo s (y 1)*u y) ≤ ∫ y, WP ‖y 0-y 1‖*u y^2 := by
  obtain ⟨χ, h⟩ := baz A (Z := Cr Mx) (Mb := fun k i j => Mb k j i) (R := Bk Z1) F.2.1 (Mnear I A M) (fun k i hi j hj => if_pos ⟨hi,hj⟩) F.2.2.1 (fun k hk => psd_congr (F.2.2.2.1 k hk) fun a ha b hb => by
    --> k : ℕ;  hk : k < 42;  a : ℕ;  ha : a < nb k;  b : ℕ;  hb : b < nb k
    --> ⊢ Mb k b a - ∑ i ∈ range (nb k), Mb k a i * RM k b i = Mb k b a - ∑ i ∈ range (nb k), ∑ j ∈ range (nb k), Mb k a i * Bk Z1 k i j * Mb k b j
    congr 1; refine sc fun i hi => ?_
    --> i : ℕ;  hi : i < nb k  ⊢ Mb k a i * RM k b i = ∑ j ∈ range (nb k), Mb k a i * Bk Z1 k i j * Mb k b j
    rw [RM, if_pos ⟨hi,hb⟩, mul_sum]; refine sc fun j hj => ?_
    --> j : ℕ;  hj : j < nb k  ⊢ Mb k a i * (Rb k i j * Mb k b j) = Mb k a i * Bk Z1 k i j * Mb k b j
    rw [Rb, if_pos ⟨hi,hj⟩, mul_assoc]; rfl) fun p q => ∫ y, fo p (y 0)*fo q (y 1)*u y
  --> χ : ℕ → ℕ → ℝ
  --> h : (PR (Ob (Bk Z1)) fun p q r s => (∫ (y : Config 2), fo p (y 0) * fo q (y 1) * u y) * ∫ (y : Config 2), fo r (y 0) * fo s (y 1) * u y) ≤ (2 * ∑ p ∈ range 286, ∑ q ∈ range 286, χ p q * ∫ (y : Config 2), fo p (y 0) * fo q (y 1) * u y) - PR Mt fun p q r s => χ p q * χ r s
  exact h.trans (bazA I hu χ)
theorem lower : lE ≤ quantity := by
  rw [← sub_add_cancel lE 0.01242]
  --> ⊢ lE - 1242e-5 + 1242e-5 ≤ quantity
  refine com fun ψ ⟨s1, s2, P, N⟩ => ?_
  --> ψ : (Fin 12 → Space) → ℝ;  x✝ : S2.IsState ψ;  s1 : ContDiff ℝ (↑⊤) ψ;  s2 : HasCompactSupport ψ
  --> P : S2.Allowed ψ;  N : ∫ (x : Fin 12 → Space), ψ x ^ 2 = 1  ⊢ lE - 1242e-5 ≤ S2.energy ψ
  have T : Test ψ := ⟨s1, s2⟩
  obtain ⟨m, m1, m2⟩ := exists_spinOrbitals (N := 12) (up := 6) (n := 572) (· % 2) (f := fun p => fo (p/2)) (by omega) P T.trial.rapid N (fun _ _ => (tfo _).rapid) (psd_congr I.2.2.2.2.2.2.2.2.2.1 fun p _ q _ => by simp only [fov M, kde, SpinOrbitals.δ])
  --> m : SpinOrbitals (fun x => x % 2) (spinCount 12 6)
  --> m1 : ∀ p < 572, ∀ q < 572, p % 2 = q % 2 → m.γ p q = spinRdm₁ 6 ψ (p % 2) (fo (p / 2)) (fo (q / 2))
  --> m2 : ∀ p < 572, ∀ q < 572, ∀ r < 572, ∀ s < 572, p % 2 = r % 2 → q % 2 = s % 2 → m.Γ p q r s = spinRdm₂ 6 ψ (p % 2) (q % 2) (fo (p / 2)) (fo (q / 2)) (fo (r / 2)) (fo (s / 2))
  have d1 (p a : ℕ) (h : a < 2) : (2*p+a)/2 = p := by omega
  have d2 (p a : ℕ) (h : a < 2) : (2*p+a)%2 = a := by omega
  have O := sum_le_sum fun s (_ : s ∈ range 2) => lift_spin (up := 6) s (by omega) T (by fun_prop) (fun p _ => (tfo p).rapid) fun u hu => oneb I hu
  --> O : ∑ i ∈ range 2, ((↑(spinCount 12 6 i) * 0.184 * ∫ (x : Config 12), ψ x ^ 2) - ∑ a ∈ range 286, ∑ b ∈ range 286, hh a b * spinRdm₁ 6 ψ i (fo a) (fo b)) ≤ ∑ i ∈ range 2, ∑ i with spin 6 i = i, ((∫ (x : Config 12), gradSqOf i ψ x) / 2 + ∫ (x : Config 12), 1472e-5 ^ 2 / 2 * ‖x i‖ ^ 2 * ψ x ^ 2)
  have e1 : ∑ s ∈ range 2, ∑ a ∈ range 286, ∑ b ∈ range 286, hh a b*spinRdm₁ 6 ψ s (fo a) (fo b) = P1 m hh := by
    refine (c2 ..).symm.trans (sc fun p _ => sc fun q _ => ?_)
    --> p : ℕ;  x✝¹ : p < 286;  q : ℕ;  x✝ : q < 286
    --> ⊢ ∑ c ∈ range 2, hh p q * spinRdm₁ 6 ψ c (fo p) (fo q) = hh p q * g1 m p q
    rw [g1, mul_sum]; refine sc fun a h => ?_
    --> a : ℕ;  h : a < 2  ⊢ hh p q * spinRdm₁ 6 ψ a (fo p) (fo q) = hh p q * m.γ (2 * p + a) (2 * q + a)
    rw [m1 _ (by omega) _ (by omega) (by omega)]; /-> ⊢ … = hh p q * spinRdm₁ 6 ψ ((2 * p + a) % 2) (fo ((2 * p + a) / 2)) (fo ((2 * q + a) / 2)) -/ simp only [d1 _ _ h, d2 _ _ h]
  rw [← sum_by_spin, sum_sub_distrib, e1, N, sum_add_distrib, show ∑ s ∈ range 2, (spinCount 12 6 s:ℝ)*0.184*1 = 12*0.184 by norm_num [sum_range_succ, spinCount]] at O
  --> O : 12 * 0.184 - P1 m hh ≤ ∑ x, (∫ (x_1 : Config 12), gradSqOf x ψ x_1) / 2 + ∑ x, ∫ (x_1 : Config 12), 1472e-5 ^ 2 / 2 * ‖x_1 x‖ ^ 2 * ψ x_1 ^ 2
  have B := sum_le_sum fun s (_ : s ∈ range 2) => sum_le_sum fun t (_ : t ∈ range 2) => lift_pairs (up := 6) (I := range 286 ×ˢ range 286) (M := fun x y => Ob (Bk Z1) x.1 x.2 y.1 y.2) (f := fun x => fo x.1) (g := fun x => fo x.2) (w := fun y => WP ‖y 0-y 1‖) s t P T (by unfold WP; fun_prop) (fun _ _ => ⟨(tfo _).rapid, (tfo _).rapid⟩) fun u hu _ => by simpa only [sum_product, PR, S4] using twob F A I M hu
  --> B : ∑ i ∈ range 2, ∑ i_1 ∈ range 2, ∑ a ∈ range 286 ×ˢ range 286, ∑ b ∈ range 286 ×ˢ range 286, Ob (Bk Z1) a.1 a.2 b.1 b.2 * spinRdm₂ 6 ψ i i_1 (fo a.1) (fo a.2) (fo b.1) (fo b.2) ≤ ∑ i ∈ range 2, ∑ i_1 ∈ range 2, ∑ i with spin 6 i = i, ∑ j with spin 6 j = i_1 ∧ j ≠ i, ∫ (x : Config 12), WP ‖![x i, x j] 0 - ![x i, x j] 1‖ * ψ x ^ 2
  rw [← sum_pairs_by_spin] at B
  --> B : … ≤ ∑ i, ∑ j < i, ((∫ (x : Config 12), …) + ∫ (x : Config 12), WP ‖![x j, x i] 0 - ![x j, x i] 1‖ * ψ x ^ 2)
  have e2 : PR (Ob (Bk Z1)) (g2 m) ≤ 2*∑ i, ∑ j ∈ Iio i, ∫ x, WP ‖x i-x j‖*ψ x^2 := by
    refine le_of_eq_of_le ?_ (B.trans_eq ?_)
    --> ⊢ PR (Ob (Bk Z1)) (g2 m) = ∑ i ∈ range 2, ∑ i_1 ∈ range 2, ∑ a ∈ range 286 ×ˢ range 286, ∑ b ∈ range 286 ×ˢ range 286, Ob (Bk Z1) a.1 a.2 b.1 b.2 * spinRdm₂ 6 ψ i i_1 (fo a.1) (fo a.2) (fo b.1) (fo b.2)
    · simp only [PR, g2, mul_sum, S4s, sum_product]
      --> ⊢ (∑ x ∈ range 2, ∑ k ∈ range 2, S4 fun p q r s => Ob (Bk Z1) p q r s * m.Γ (2 * p + x) (2 * q + k) (2 * r + x) (2 * s + k)) = ∑ x ∈ range 2, ∑ x_1 ∈ range 2, ∑ x_2 ∈ range 286, ∑ x_3 ∈ range 286, ∑ x_4 ∈ range 286, ∑ x_5 ∈ range 286, Ob (Bk Z1) x_2 x_3 x_4 x_5 * spinRdm₂ 6 ψ x x_1 (fo x_2) (fo x_3) (fo x_4) (fo x_5)
      refine sc fun a ha => sc fun b hb => S4c fun p _ q _ r _ s _ => ?_
      --> a : ℕ;  ha : a < 2;  b : ℕ;  hb : b < 2;  p : ℕ;  x✝³ : p < 286;  q : ℕ;  x✝² : q < 286;  r : ℕ
      --> x✝¹ : r < 286;  s : ℕ;  x✝ : s < 286
      --> ⊢ Ob (Bk Z1) p q r s * m.Γ (2 * p + a) (2 * q + b) (2 * r + a) (2 * s + b) = Ob (Bk Z1) p q r s * spinRdm₂ 6 ψ a b (fo p) (fo q) (fo r) (fo s)
      rw [m2 _ (by omega) _ (by omega) _ (by omega) _ (by omega) (by omega) (by omega)]; /-> ⊢ Ob (Bk Z1) p q r s * spinRdm₂ 6 ψ ((2 * p + a) % 2) ((2 * q + b) % 2) (fo ((2 * p + a) / 2)) (fo ((2 * q + b) / 2)) (fo ((2 * r + a) / 2)) (fo ((2 * s + b) / 2)) = … -/ simp only [d1 _ _ ha, d2 _ _ ha, d1 _ _ hb, d2 _ _ hb]
    --> ⊢ ∑ i, ∑ j < i, ((∫ (x : Config 12), WP ‖![x i, x j] 0 - ![x i, x j] 1‖ * ψ x ^ 2) + ∫ (x : Config 12), WP ‖![x j, x i] 0 - ![x j, x i] 1‖ * ψ x ^ 2) = …
    · simp only [mul_sum]; refine sum_congr rfl fun i _ => sum_congr rfl fun j _ => ?_
      --> i : Fin 12;  x✝¹ : i ∈ univ;  j : Fin 12;  x✝ : j ∈ Iio i
      --> ⊢ (∫ (x : Config 12), WP ‖![x i, x j] 0 - ![x i, x j] 1‖ * ψ x ^ 2) + ∫ (x : Config 12), WP ‖![x j, x i] 0 - ![x j, x i] 1‖ * ψ x ^ 2 = 2 * ∫ (x : Fin 12 → Space), WP ‖x i - x j‖ * ψ x ^ 2
      rw [two_mul]; congr 2; ext x; /-> x : Config 12  ⊢ WP ‖![x j, x i] 0 - ![x j, x i] 1‖ * ψ x ^ 2 = WP ‖x i - x j‖ * ψ x ^ 2 -/ exact congrArg (WP · * _) (norm_sub_rev _ _)
  have p (x) : S2.potential x = ∑ i, 0.01472^2/2*‖x i‖^2 + ∑ i, ∑ j ∈ Iio i, WP ‖x i-x j‖ + 66*c0 := by
    have : ∑ i : Fin 12, ∑ j ∈ Iio i, c0 = 66*c0 := by simp [Fin.sum_univ_succ]; /-> ⊢ c0 + ((1 + 1) * c0 + ((1 + 1 + 1) * c0 + ((1 + 1 + 1 + 1) * c0 + ((1 + 1 + 1 + 1 + 1) * c0 + ((1 + 1 + 1 + 1 + 1 + 1) * c0 + ((1 + 1 + 1 + 1 + 1 + 1 + 1) * c0 + ((1 + 1 + 1 + 1 + 1 + 1 + 1 + 1) * c0 + ((1 + 1 + 1 + 1 + 1 + 1 + 1 + 1 + 1) * c0 + ((1 + 1 + 1 + 1 + 1 + 1 + 1 + 1 + 1 + 1) * c0 + (1 + 1 + 1 + 1 + 1 + 1 + 1 + 1 + 1 + 1 + 1) * c0))))))))) = 66 * c0 -/ ring
    simp only [pot', WP, sum_sub_distrib, sum_add_distrib, this]; /-> ⊢ ∑ i, ∑ j < i, 1 / ‖x i - x j‖ + (∑ i, 1472e-5 ^ 2 / 2 * ‖x i‖ ^ 2 + ∑ i, ∑ j < i, 130134e-10 * ‖x i - x j‖ ^ 2) = ∑ i, 1472e-5 ^ 2 / 2 * ‖x i‖ ^ 2 + (∑ x_1, ∑ x_2 < x_1, 1 / ‖x x_1 - x x_2‖ + ∑ x_1, ∑ x_2 < x_1, 130134e-10 * ‖x x_1 - x x_2‖ ^ 2 - 66 * c0) + 66 * c0 -/ ring
  have w (i j : Fin 12) : Integrable fun x : Config 12 => WP ‖x i-x j‖*ψ x^2 := by unfold WP; /-> ⊢ Integrable (fun x => (1 / ‖x i - x j‖ + 130134e-10 * ‖x i - x j‖ ^ 2 - c0) * ψ x ^ 2) volume -/ fun_prop
  rw [energy_eq reg'.weight T.trial]; simp only [p, mass', mul_one, add_mul, sum_mul]
  --> ⊢ lE - 1242e-5 ≤ ∑ x, (∫ (x_1 : Config 12), gradSqOf x ψ x_1) / 2 + ∫ (x : Fin 12 → Space), ∑ i, 1472e-5 ^ 2 / 2 * ‖x i‖ ^ 2 * ψ x ^ 2 + ∑ x_1, ∑ i < x_1, WP ‖x x_1 - x i‖ * ψ x ^ 2 + 66 * c0 * ψ x ^ 2
  have w2 := integrable_finsetSum univ fun i _ => integrable_finsetSum (Iio i) fun j _ => w i j
  --> w2 : Integrable (fun a => ∑ i, ∑ i_1 < i, WP ‖a i - a i_1‖ * ψ a ^ 2) volume
  rw [integral_add (by exact Integrable.add (by fun_prop) w2) (by fun_prop), integral_add (by fun_prop) w2, integral_const_mul, N, integral_finsetSum _ (by intros; fun_prop), integral_finsetSum _ fun i _ => integrable_finsetSum (Iio i) fun j _ => w i j]
  --> ⊢ lE - 1242e-5 ≤ … + (((∑ i, ∫ (a : Config 12), 1472e-5 ^ 2 / 2 * ‖a i‖ ^ 2 * ψ a ^ 2) + ∑ i, ∫ (a : Config 12), ∑ i_1 < i, WP ‖a i - a i_1‖ * ψ a ^ 2) + 66 * c0 * 1)
  simp only [integral_finsetSum _ fun j _ => w _ j]
  --> ⊢ lE - 1242e-5 ≤ … + ((… + ∑ x, ∑ i < x, ∫ (a : Config 12), WP ‖a x - a i‖ * ψ a ^ 2) + 66 * c0 * 1)
  linarith only [O, e2, alg m F A]
end W
end
end

-- Module Inv
section
namespace QM.Inverse
open Matrix
theorem invar {N : ℕ} {A : ℕ → ℕ → ℝ} (hA : ∀ k < N, eliminate A k k k ≠ 0) (k : ℕ) (hk : k ≤ N) :
    square N (eliminate A k) * join k (square N A) 1 = join k 1 (square N A) ∧
      (join k (square N A) 1).det = ∏ l ∈ Finset.range k, eliminate A l l l := …  -- left out, as it's much like another proof

end QM.Inverse
end

-- Module Up
def Up.Facts : Prop :=
  ((0 : ℝ) < (Numerics.«ua»)) ∧
  (∀ «g» : ℕ, «g» < (96 : ℕ) → (∀ «k» : ℕ, «k» < (3 : ℕ) → (((Numerics.«upm» «g» «k») < (3 : ℕ)) ∧ ((((Numerics.«usg» «g» «k») ^ (2 : ℕ)) = (1 : ℝ)) ∧ (∀ «l» : ℕ, «l» < (3 : ℕ) → (((Numerics.«upm» «g» «k») ≠ (Numerics.«upm» «g» «l»)) ∨ («k» = … (the rest restates the numerics in Lean)
section
noncomputable section
namespace W
open QM Finset Numerics
def uv (y : Space) : ℝ := 0.023^2/2*‖y‖^2
lemma wuv : Weight uv := by unfold uv; /-> ⊢ Weight fun y => 23e-3 ^ 2 / 2 * ‖y‖ ^ 2 -/ fun_prop
def CK (x : Space) : ℝ := 1/‖x‖
lemma wck : Weight CK := by unfold CK; fun_prop
lemma elS : Elements (form SY) 0 (form₁ uv) (JJ CK) :=
  elements_form (w := fun y z => 1/‖y-z‖) mass { eq x := by simp only [pot, uv, zero_add], symm y z := by rw [norm_sub_rev], one := wuv }
def ob (c : ℕ → ℝ) := orb (ua/2) 120 c
def DD (A : ℕ → ℕ → ℝ) : Config 12 → ℝ := slater 6 fun i => ob (A i)
def BB (φ ψ : Config 12 → ℝ) := form SY φ ψ - uE * ∫ x, φ x * ψ x
lemma BB_comm (φ ψ) : BB φ ψ = BB ψ φ := by unfold BB; rw [form_comm]; /-> ⊢ form SY ψ φ - uE * ∫ (x : Config 12), φ x * ψ x = form SY ψ φ - uE * ∫ (x : Config 12), ψ x * φ x -/ simp only [mul_comm]
lemma BB_sum (n) (c : ℕ → ℝ) (u : ℕ → Config 12 → ℝ) (ψ) (hu : ∀ i, Trial (u i)) (h : Trial ψ) :
    BB (fun x => ∑ i ∈ range n, c i * u i x) ψ = ∑ i ∈ range n, c i * BB (u i) ψ := by
  unfold BB; rw [form_sum reg.weight _ _ (fun i _ => hu i) h]
  --> ⊢ ∑ i ∈ range n, c i * form SY (u i) ψ - uE * ∫ (x : Config 12), … x * ψ x = ∑ i ∈ range n, c i * (form SY (u i) ψ - uE * ∫ (x : Config 12), u i x * ψ x)
  simp (disch := fun_prop) only [sum_mul, integral_finsetSum, mul_assoc, integral_const_mul, mul_sum, ← sum_sub_distrib]; /-> ⊢ ∑ x ∈ range n, (c x * form SY (u x) ψ - uE * (c x * ∫ (a : Config 12), u x a * ψ a)) = … -/ sr
lemma BB_pol {φ ψ} (h : Trial φ) (h' : Trial ψ) : BB (fun x => φ x+ψ x) (fun x => φ x+ψ x) = BB φ φ + BB ψ ψ + 2*BB φ ψ := by
  have H (χ) (hχ : Trial χ) := BB_sum 2 (fun _ => 1) (fun i => if i=0 then φ else ψ) χ (fun i => by split_ifs <;> assumption) hχ
  --> H : ∀ (χ : Config 12 → ℝ), Trial χ → BB (fun x => ∑ i ∈ range 2, 1 * (if i = 0 then φ else ψ) x) χ = ∑ i ∈ range 2, 1 * BB (if i = 0 then φ else ψ) χ
  simp [sum_range_succ] at H
  --> H : ∀ (χ : Config 12 → ℝ), Trial χ → BB (fun x => φ x + ψ x) χ = BB φ χ + BB ψ χ
  rw [H _ (by fun_prop), BB_comm φ, BB_comm ψ, H _ h, H _ h', BB_comm ψ φ]; /-> ⊢ BB φ φ + BB φ ψ + (BB φ ψ + BB ψ ψ) = BB φ φ + BB ψ ψ + 2 * BB φ ψ -/ ring
lemma pot2 (x) : SY.potential x = ∑ i, 0.023^2/2*‖x i‖^2 + (∑ i, ∑ j, 1/‖x i-x j‖)/2 := by
  rw [pot, pairs]; congr 1
  --> ⊢ ∑ i, ∑ j < i, 1 / ‖x i - x j‖ = (∑ i, 1 / ‖x i - x i‖ + ∑ i, ∑ j < i, (1 / ‖x i - x j‖ + 1 / ‖x j - x i‖)) / 2
  simp only [sub_self, norm_zero, div_zero, sum_const_zero, zero_add, sum_div]
  --> ⊢ ∑ i, ∑ j < i, 1 / ‖x i - x j‖ = ∑ x_1, ∑ i < x_1, (1 / ‖x x_1 - x i‖ + 1 / ‖x i - x x_1‖) / 2
  refine sum_congr rfl fun i _ => sum_congr rfl fun j _ => ?_
  --> i : Fin 12;  x✝¹ : i ∈ univ;  j : Fin 12;  x✝ : j ∈ Iio i
  --> ⊢ 1 / ‖x i - x j‖ = (1 / ‖x i - x j‖ + 1 / ‖x j - x i‖) / 2
  rw [norm_sub_rev]; /-> ⊢ 1 / ‖x j - x i‖ = (1 / ‖x j - x i‖ + 1 / ‖x j - x i‖) / 2 -/ ring
lemma BB_self (ψ) : BB ψ ψ = SY.energy ψ - uE * ∫ x, ψ x^2 := by simp only [BB, form_self, sq]
lemma BB_inv (Q : Space ≃ₗᵢ[ℝ] Space) (σ : Equiv.Perm (Fin 12)) (ψ : Config 12 → ℝ) :
    BB (fun x => ψ fun i => Q (x (σ i))) (fun x => ψ fun i => Q (x (σ i))) = BB ψ ψ := by
  have H (G : Config 12 → ℝ) := similarity (t := 1) Q 0 one_pos G
  --> H : ∀ (G : Config 12 → ℝ), (∫ (x : Config 12), G fun i => 1 • Q (x i) + 0) = (∫ (x : Config 12), G x) / 1 ^ (12 * 3) ∧ (Test G → Test fun x => G fun i => 1 • Q (x i) + 0) ∧ ∀ (j : Fin 12) (x : Config 12), gradSqOf j (fun x => G fun i => 1 • Q (x i) + 0) x = 1 ^ 2 * gradSqOf j G fun i => 1 • Q (x i) + 0
  simp only [one_smul, add_zero, one_pow, div_one, one_mul] at H
  --> H : ∀ (G : Config 12 → ℝ), (∫ (x : Config 12), G fun i => Q (x i)) = ∫ (x : Config 12), G x ∧ (Test G → Test fun x => G fun i => Q (x i)) ∧ ∀ (j : Fin 12) (x : Config 12), gradSqOf j (fun x => G fun i => Q (x i)) x = gradSqOf j G fun i => Q (x i)
  have I (G : Config 12 → ℝ) := (integral_relabel σ _).trans (H G).1
  --> I : ∀ (G : Config 12 → ℝ), (∫ (x : Config 12), G fun i => Q ((x ∘ ⇑σ) i)) = ∫ (x : Config 12), G x
  simp only [BB_self, Particles.energy]
  --> ⊢ (∫ (x : Fin 12 → Space), kinetic SY.mass (fun x => ψ fun i => Q (x (σ i))) x + SY.potential x * (ψ fun i => Q (x (σ i))) ^ 2) - uE * ∫ (x : Config 12), (ψ fun i => Q (x (σ i))) ^ 2 = (∫ (x : Fin 12 → Space), kinetic SY.mass ψ x + SY.potential x * ψ x ^ 2) - uE * ∫ (x : Config 12), ψ x ^ 2
  congr 1
  --> ⊢ ∫ (x : Fin 12 → Space), … = ∫ (x : Fin 12 → Space), …
  · refine .trans ?_ (I _)
    --> ⊢ … = ∫ (x : Config 12), (kinetic SY.mass ψ fun i => Q ((x ∘ ⇑σ) i)) + (SY.potential fun i => Q ((x ∘ ⇑σ) i)) * (ψ fun i => Q ((x ∘ ⇑σ) i)) ^ 2
    congr 1; ext x; congr 1
    --> x : Fin 12 → Space
    --> ⊢ kinetic SY.mass (fun x => ψ fun i => Q (x (σ i))) x = kinetic SY.mass ψ fun i => Q ((x ∘ ⇑σ) i)
    · simp only [kinetic_eq, mass]
      --> ⊢ ∑ i, gradSqOf i (fun x => ψ fun i => Q (x (σ i))) x / (2 * 1) = ∑ i, (gradSqOf i ψ fun i => Q ((x ∘ ⇑σ) i)) / (2 * 1)
      rw [← Equiv.sum_comp σ]; refine sum_congr rfl fun i _ => ?_
      --> i : Fin 12;  x✝ : i ∈ univ  ⊢ gradSqOf (σ i) (fun x => ψ fun i => Q (x (σ i))) x / (2 * 1) = …
      rw [← (H ψ).2.2]; simp only [gradSqOf, ← pd_relabel]; /-> ⊢ (∑ k, pd (unitOf (σ i) k) (fun x => ψ fun i => Q (x (σ i))) x ^ 2) / (2 * 1) = (∑ x_1, pd (unitOf (σ i) x_1) (fun x => ψ fun i => Q ((x ∘ ⇑σ) i)) x ^ 2) / (2 * 1) -/ rfl
    --> x : Fin 12 → Space
    --> ⊢ SY.potential x * (ψ fun i => Q (x (σ i))) ^ 2 = (SY.potential fun i => Q ((x ∘ ⇑σ) i)) * (ψ fun i => Q ((x ∘ ⇑σ) i)) ^ 2
    · congr 1; simp only [pot2, ← map_sub, Q.norm_map, Function.comp]
      --> ⊢ ∑ i, 23e-3 ^ 2 / 2 * ‖x i‖ ^ 2 + (∑ i, ∑ j, 1 / ‖x i - x j‖) / 2 = ∑ x_1, 23e-3 ^ 2 / 2 * ‖x (σ x_1)‖ ^ 2 + (∑ x_1, ∑ x_2, 1 / ‖x (σ x_1) - x (σ x_2)‖) / 2
      congr 1
      --> ⊢ ∑ i, 23e-3 ^ 2 / 2 * ‖x i‖ ^ 2 = ∑ x_1, 23e-3 ^ 2 / 2 * ‖x (σ x_1)‖ ^ 2
      · exact (Equiv.sum_comp σ _).symm
      --> ⊢ (∑ i, ∑ j, 1 / ‖x i - x j‖) / 2 = (∑ x_1, ∑ x_2, 1 / ‖x (σ x_1) - x (σ x_2)‖) / 2
      · congr 1; /-> ⊢ ∑ i, ∑ j, 1 / ‖x i - x j‖ = ∑ x_1, ∑ x_2, 1 / ‖x (σ x_1) - x (σ x_2)‖ -/ exact (Fintype.sum_equiv σ _ _ fun i => Equiv.sum_comp σ fun j => 1/‖x (σ i)-x j‖).symm
  --> ⊢ uE * ∫ (x : Config 12), (ψ fun i => Q (x (σ i))) ^ 2 = uE * ∫ (x : Config 12), ψ x ^ 2
  · congr 1; /-> ⊢ ∫ (x : Config 12), (ψ fun i => Q (x (σ i))) ^ 2 = ∫ (x : Config 12), ψ x ^ 2 -/ exact I fun x => ψ x^2
lemma ss_eq (i k : Fin 12) : sameSpin 6 i k = ss i k := by
  unfold sameSpin ss; /-> ⊢ (if ↑i < 6 ↔ ↑k < 6 then 1 else 0) = if ↑i / 6 = ↑k / 6 then 1 else 0 -/ exact if_congr (by have := i.2; have := k.2; constructor <;> intro h <;> omega) (by simp) (by simp)
lemma ss_comm (i j) : ss i j = ss j i := by simp only [ss, eq_comm]
def Th (a b g i p : ℕ) := ∑ k ∈ range 12, eliminate (uov a b g) 12 k i * uB b g k p
def G0 (a i j p q : ℕ) := ∑ r ∈ range 120, uA a j r * ∑ s ∈ range 120, uA a i s * Vu (ad s p) (ad r q)
def G1 (a i j p q : ℕ) := if j < i then G0 a i j p q else 0
def pv (A : ℕ → ℕ → ℝ) : ℕ → ℝ | 0 => 1 | k+1 => pv A k * eliminate A k k k
lemma pv_eq (A n) : pv A n = ∏ k ∈ range n, eliminate A k k k := by
  induction n <;> simp [pv, prod_range_succ, *]
def EL (a b g : ℕ) := pv (uov a b g) 12 * (∑ i ∈ range 12, ∑ p ∈ range 120, uAH a i p * Th a b g i p + ∑ i ∈ range 12, ∑ j ∈ range i, ∑ p ∈ range 120, Th a b g i p * ∑ q ∈ range 120, Th a b g j q * (G1 a i j p q - ss i j * G1 a i j q p) - uE)
lemma urow_eq (a) : urow a = uc a * uc a * ∑ g ∈ range 96, EL a a g + 2 * ∑ b ∈ range a, uc a * uc b * ∑ g ∈ range 96, EL a b g := rfl
lemma udet_eq (a b g) : udet a b g = if ∑ i ∈ range 12, ∑ k ∈ range 12, (if i/6=k/6 then 0 else |eliminate (uov a b g) 12 k i|) = 0 then pv (uov a b g) 12 else 0 := rfl
def RR (g : ℕ) (y : Space) : Space := .toLp 2 fun k => usg g k * y (Fin.ofNat 3 (upm g k))
def FL (g : ℕ) (i : Fin 12) := Fin.ofNat 12 (ufl g i)
def LL (g : ℕ) (x : Config 12) : Config 12 := fun i => RR g (x (FL g i))
def PP (a : ℕ) (x : Config 12) := ∑ g ∈ range 96, 1 * DD (uB a g) x
variable (F : Up.Facts)
include F
lemma ua2 : 0 < ua/2 := half_pos F.1
lemma tob (c) : Trial (ob c) := torb (ua2 F) _ _
lemma tDD (A) : Trial (DD A) := trial_slater fun _ => tob F _
lemma tPP (a) : Trial (PP a) := by have := tDD F; unfold PP; /-> this : ∀ (A : ℕ → ℕ → ℝ), Trial (DD A)  ⊢ Trial fun x => ∑ g ∈ range 96, 1 * DD (uB a g) x -/ fun_prop
lemma ob_ov (a i c) : ∫ x, ob (uA a i) x * ob c x = ∑ q ∈ range 120, uAS a i q * c q := by
  have t := tmo (ua2 F)
  --> t : ∀ (t : ℕ), Trial (mo (ua / 2) t)
  simp only [ob, orb]; rw [integral_sum_mul_sum _ _ _ _ (by intros; fun_prop), sum_comm]
  --> ⊢ ∑ y ∈ range 120, ∑ x ∈ range 120, (uA a i x * ∫ (x_1 : Space), mo (ua / 2) x x_1 * mo (ua / 2) y x_1) * c y = ∑ q ∈ range 120, uAS a i q * c q
  simp only [uAS, sum_mul, mo, gto_overlap (add_pos (ua2 F) (ua2 F)), uS, prod_range]; /-> ⊢ ∑ x ∈ range 120, ∑ x_1 ∈ range 120, (uA a i x_1 * ∏ x_2, qm_overlap (ua / 2) (WithLp.ofLp 0 x_2) (EX x_1 x_2) (ua / 2) (WithLp.ofLp 0 x_2) (EX x x_2)) * c x = ∑ x ∈ range 120, ∑ i_1 ∈ range 120, (uA a i i_1 * ∏ i, u0 (ex i_1 ↑i) (ex x ↑i)) * c x -/ rfl
lemma ob_h (a i c) : form₁ uv (ob (uA a i)) (ob c) = ∑ q ∈ range 120, uAH a i q * c q := by
  have t := tmo (ua2 F)
  --> t : ∀ (t : ℕ), Trial (mo (ua / 2) t)
  have h := add_pos (ua2 F) (ua2 F)
  --> h : 0 < ua / 2 + ua / 2
  unfold ob orb; rw [form₁_sum_sum wuv _ _ _ _ (fun _ _ => t _) (fun _ _ => t _), sum_comm]
  --> ⊢ ∑ y ∈ range 120, ∑ x ∈ range 120, uA a i x * form₁ uv (mo (ua / 2) x) (mo (ua / 2) y) * c y = ∑ q ∈ range 120, uAH a i q * c q
  simp only [uAH, sum_mul]; refine sc fun q _ => sc fun p _ => ?_
  --> q : ℕ;  x✝¹ : q < 120;  p : ℕ;  x✝ : p < 120
  --> ⊢ uA a i p * form₁ uv (mo (ua / 2) p) (mo (ua / 2) q) * c q = uA a i p * uH p q * c q
  congr 2; rw [form₁_eq wuv (t _) (t _), uH]; simp only [sum_range, prod_range, Fin.val_inj]; congr 1
  --> ⊢ ∑ k, (∫ (x : Space), pd (unit k) (mo (ua / 2) p) x * pd (unit k) (mo (ua / 2) q) x) / 2 = ∑ x, (∏ x_1, if x_1 = x then u1 (ex p ↑x_1) (ex q ↑x_1) else u0 (ex p ↑x_1) (ex q ↑x_1)) / 2
  · simp only [mo, gto_slopes h]; /-> ⊢ ∑ x, (∏ x_1, if x_1 = x then qm_slopes (ua / 2) (WithLp.ofLp 0 x_1) (EX p x_1) (ua / 2) (WithLp.ofLp 0 x_1) (EX q x_1) else qm_overlap (ua / 2) (WithLp.ofLp 0 x_1) (EX p x_1) (ua / 2) (WithLp.ofLp 0 x_1) (EX q x_1)) / 2 = … -/ rfl
  --> ⊢ ∫ (x : Space), uv x * (mo (ua / 2) p x * mo (ua / 2) q x) = ∑ x, 23e-3 ^ 2 / 2 * ∏ x_1, u2 (ex p ↑x_1) (ex q ↑x_1) (if x_1 = x then 1 else 0)
  · simp only [uv, nsq, mul_sum, sum_mul]
    --> ⊢ ∫ (x : Space), ∑ i, 23e-3 ^ 2 / 2 * x.ofLp i ^ 2 * (mo (ua / 2) p x * mo (ua / 2) q x) = …
    rw [integral_finsetSum _ (by intros; fun_prop)]; refine sum_congr rfl fun k _ => ?_
    --> k : Fin 3;  x✝ : k ∈ univ
    --> ⊢ ∫ (a : Space), 23e-3 ^ 2 / 2 * a.ofLp k ^ 2 * (mo (ua / 2) p a * mo (ua / 2) q a) = 23e-3 ^ 2 / 2 * ∏ x, u2 (ex p ↑x) (ex q ↑x) (if x = k then 1 else 0)
    simp only [mul_assoc, integral_const_mul]; congr 1
    --> ⊢ ∫ (a : Space), a.ofLp k ^ 2 * (mo (ua / 2) p a * mo (ua / 2) q a) = …
    refine .trans ?_ (gto_triple (a := ua/2) (b := ua/2) (c := 0) (A := 0) (B := 0) (C := 0) (l := EX p) (m := EX q) (n := fun j => 2*if j=k then 1 else 0) (by linarith))
    --> ⊢ … = ∫ (x : Space), gto 0 0 (fun j => 2 * if j = k then 1 else 0) x * (gto (ua / 2) 0 (EX p) x * gto (ua / 2) 0 (EX q) x)
    congr 1; ext x; congr 1; /-> x : Space  ⊢ x.ofLp k ^ 2 = gto 0 0 (fun j => 2 * if j = k then 1 else 0) x -/ simp [gto]
lemma ob_g (M : Mom.Facts) (a i j c d) : JJ CK (ob (uA a i) * ob c) (ob (uA a j) * ob d) = ∑ p ∈ range 120, c p * ∑ q ∈ range 120, d q * G0 a i j p q := by
  have e (A c) : ob A * ob c = fun x => ∑ z ∈ range 120 ×ˢ range 120, (c z.1 * A z.2) * mo ua (ad z.2 z.1) x := by
    ext x; simp only [Pi.mul_apply, ob, orb, sum_product, sum_mul_sum]; rw [sum_comm]
    --> x : Space
    --> ⊢ ∑ y ∈ range 120, ∑ x_1 ∈ range 120, A x_1 * mo (ua / 2) x_1 x * (c y * mo (ua / 2) y x) = ∑ x_1 ∈ range 120, ∑ x_2 ∈ range 120, c x_1 * A x_2 * mo ua (ad x_2 x_1) x
    refine sc fun p _ => sc fun q _ => ?_
    --> p : ℕ;  x✝¹ : p < 120;  q : ℕ;  x✝ : q < 120
    --> ⊢ A q * mo (ua / 2) q x * (c p * mo (ua / 2) p x) = c p * A q * mo ua (ad q p) x
    rw [← mo_mul M (i := q) (j := p) (by omega) (by omega)]; /-> ⊢ A q * mo (ua / 2) q x * (c p * mo (ua / 2) p x) = c p * A q * (mo (ua / 2) q x * mo (ua / 2) p x) -/ ring
  have v (t u) : JJ CK (mo ua t) (mo ua u) = Vu t u := by
    refine JJ_mo F.1 (fun r => 1/r) wck ura (fun n _ => ?_) t u
    --> n : ℕ;  x✝ : n % 2 = 0
    --> ⊢ (∫ (r : ℝ) in Set.Ioi 0, 1 / r * (r ^ (n + 2) * Real.exp (-(ua / 2) * r ^ 2))) / rg (ua / 2) (n + 2) = ura n
    rw [ura, ← rg_eq (ua2 F) (n+1)]; congr 1
    --> ⊢ ∫ (r : ℝ) in Set.Ioi 0, … = ∫ (x : ℝ) in Set.Ioi 0, x ^ (n + 1) * Real.exp (-(ua / 2) * x ^ 2)
    refine setIntegral_congr_fun measurableSet_Ioi fun r (hr : 0 < r) => ?_
    --> r : ℝ;  hr : 0 < r
    --> ⊢ 1 / r * (r ^ (n + 2) * Real.exp (-(ua / 2) * r ^ 2)) = r ^ (n + 1) * Real.exp (-(ua / 2) * r ^ 2)
    field_simp; /-> ⊢ r ^ (n + 2) = r * r ^ (n + 1) -/ ring
  rw [e, e, JJ_sum wck _ _ _ _ (fun _ => (tmo F.1 _).rapid) (fun _ => (tmo F.1 _).rapid)]
  --> ⊢ ∑ i_1 ∈ range 120 ×ˢ range 120, c i_1.1 * uA a i i_1.2 * ∑ j_1 ∈ range 120 ×ˢ range 120, d j_1.1 * uA a j j_1.2 * JJ CK (mo ua (ad i_1.2 i_1.1)) (mo ua (ad j_1.2 j_1.1)) = …
  simp only [v, sum_product, G0, mul_sum]
  --> ⊢ ∑ x ∈ range 120, ∑ x_1 ∈ range 120, ∑ x_2 ∈ range 120, ∑ x_3 ∈ range 120, c x * uA a i x_1 * (d x_2 * uA a j x_3 * Vu (ad x_1 x) (ad x_3 x_2)) = ∑ x ∈ range 120, ∑ x_1 ∈ range 120, ∑ x_2 ∈ range 120, ∑ i_1 ∈ range 120, c x * (d x_1 * (uA a j x_2 * (uA a i i_1 * Vu (ad i_1 x) (ad x_2 x_1))))
  refine sc fun p _ => ?_; rw [sum_comm]; refine sc fun q _ => ?_; rw [sum_comm]; /-> p : ℕ;  x✝¹ : p < 120;  q : ℕ;  x✝ : q < 120  ⊢ ∑ y ∈ range 120, ∑ x ∈ range 120, c p * uA a i x * (d q * uA a j y * Vu (ad x p) (ad y q)) = ∑ x ∈ range 120, ∑ i_1 ∈ range 120, c p * (d q * (uA a j x * (uA a i i_1 * Vu (ad i_1 p) (ad x q)))) -/ sr
lemma EL_eq (M : Mom.Facts) (a b g) (h : udet a b g ≠ 0) : BB (DD (uA a)) (DD (uB b g)) = EL a b g := by
  rw [udet_eq, ite_ne_right_iff] at h
  --> h : (∑ i ∈ range 12, ∑ k ∈ range 12, if i / 6 = k / 6 then 0 else |eliminate (uov a b g) 12 k i|) = 0 ∧ pv (uov a b g) 12 ≠ 0
  obtain ⟨h0, hd⟩ := h
  --> h0 : (∑ i ∈ range 12, ∑ k ∈ range 12, if i / 6 = k / 6 then 0 else |eliminate (uov a b g) 12 k i|) = 0
  --> hd : pv (uov a b g) 12 ≠ 0
  rw [pv_eq, prod_ne_zero_iff] at hd
  --> hd : ∀ a_1 ∈ range 12, eliminate (uov a b g) a_1 a_1 a_1 ≠ 0
  obtain ⟨h1, h2⟩ := Inverse.invar (fun k hk => hd k (mem_range.2 hk)) 12 le_rfl
  --> h1 : square 12 (eliminate (uov a b g) 12) * Inverse.join 12 (square 12 (uov a b g)) 1 = Inverse.join 12 1 (square 12 (uov a b g))
  --> h2 : (Inverse.join 12 (square 12 (uov a b g)) 1).det = ∏ l ∈ range 12, eliminate (uov a b g) l l l
  simp only [Inverse.join_last, ← pv_eq] at h1 h2
  --> h1 : square 12 (eliminate (uov a b g) 12) * square 12 (uov a b g) = 1
  --> h2 : (square 12 (uov a b g)).det = pv (uov a b g) 12
  have hs (i k : Fin 12) : square 12 (uov a b g) i k = sameSpin 6 i k * ∫ y, ob (uA a i) y * ob (uB b g k) y := by
    simp only [ob_ov F, ss_eq, square, Matrix.of_apply, uov, ss, ite_mul, one_mul, zero_mul]
  have h3 := mul_eq_one_comm.1 h1
  --> h3 : square 12 (uov a b g) * square 12 (eliminate (uov a b g) 12) = 1
  unfold BB DD
  --> ⊢ form SY (slater 6 fun i => ob (uA a ↑i)) (slater 6 fun i => ob (uB b g ↑i)) - uE * ∫ (x : Config 12), slater 6 (fun i => ob (uA a ↑i)) x * slater 6 (fun i => ob (uB b g ↑i)) x = EL a b g
  rw [elS.lowdin_inverse (fun _ => tob F _) (fun _ => tob F _) hs h3, elements_overlap.lowdin_inverse (fun _ => tob F _) (fun _ => tob F _) hs h3, h2, EL]
  have hT (i p) : Th a b g i p = _ := sum_range _
  --> hT : ∀ (i p : ℕ), Th a b g i p = ∑ i_1, eliminate (uov a b g) 12 (↑i_1) i * uB b g (↑i_1) p  ⊢ (long)
  simp only [square, Matrix.of_apply, ss_eq, Pi.zero_apply, mul_zero, zero_mul, sum_const_zero]
  clear h1 h2 h3 hd hs
  generalize eliminate (uov a b g) 12 = t at h0 hT ⊢
  --> t : ℕ → ℕ → ℝ;  h0 : (∑ i ∈ range 12, ∑ k ∈ range 12, if i / 6 = k / 6 then 0 else |t k i|) = 0
  --> hT : ∀ (i p : ℕ), Th a b g i p = ∑ i_1, t (↑i_1) i * uB b g (↑i_1) p  ⊢ (long)
  have z (i j k : Fin 12) : ss i k * t k j = ss i j * t k j := by
    have := (sum_eq_zero_iff_of_nonneg (by intros; positivity)).1 ((sum_eq_zero_iff_of_nonneg (by intros; positivity)).1 h0 j (by simp)) k (by simp)
    --> this : (if ↑j / 6 = ↑k / 6 then 0 else |t ↑k ↑j|) = 0
    split_ifs at this with e
    --> e : ↑j / 6 = ↑k / 6;  this : 0 = 0
    · simp only [ss, e]
    --> e : ¬↑j / 6 = ↑k / 6;  this : |t ↑k ↑j| = 0
    · simp [abs_eq_zero.1 this]
  have s1 (i) : ss i i = 1 := if_pos rfl
  have r (c d) : Rapid (ob c * ob d) := ((tob F c).mul_tempered (tob F d).tempered).rapid
  let X (i j k l : ℕ) := JJ CK (ob (uA a i) * ob (Th a b g k)) (ob (uA a j) * ob (Th a b g l))
  have Xs (i j k l) : X i j k l = X j i l k := by
    simp only [X, JJ]; rw [integral_integral_swap (ipair wck (r _ _) (r _ _))]
    --> ⊢ ∫ (y : Space) (x : Space), (ob (uA a i) * ob (Th a b g k)) x * (ob (uA a j) * ob (Th a b g l)) y * CK (x - y) = ∫ (x : Space) (y : Space), (ob (uA a j) * ob (Th a b g l)) x * (ob (uA a i) * ob (Th a b g k)) y * CK (x - y)
    congr 1; ext x; congr 1; ext y; simp only [CK, norm_sub_rev x]; /-> x y : Space  ⊢ (ob (uA a i) * ob (Th a b g k)) y * (ob (uA a j) * ob (Th a b g l)) x * (1 / ‖y - x‖) = … * (1 / ‖y - x‖) -/ ring
  have e (A i) : ob A * ob (Th a b g i) = fun x => ∑ k : Fin 12, t k i * (ob A * ob (uB b g k)) x := by
    ext x; simp only [Pi.mul_apply]; generalize ob A x = y
    --> x : Space;  y : ℝ  ⊢ y * ob (Th a b g i) x = ∑ x_1, t (↑x_1) i * (y * ob (uB b g ↑x_1) x)
    simp only [ob, orb, hT, sum_mul, mul_sum]; rw [sum_comm]; /-> ⊢ ∑ y_1, ∑ x_1 ∈ range 120, y * (t (↑y_1) i * uB b g (↑y_1) x_1 * mo (ua / 2) x_1 x) = ∑ x_1, ∑ i_1 ∈ range 120, t (↑x_1) i * (y * (uB b g (↑x_1) i_1 * mo (ua / 2) i_1 x)) -/ sr
  have A1 : ∑ i : Fin 12, ∑ k : Fin 12, ss i k * form₁ uv (ob (uA a i)) (ob (uB b g k)) * t k i = ∑ i ∈ range 12, ∑ p ∈ range 120, uAH a i p * Th a b g i p := by
    rw [sum_range]; refine sum_congr rfl fun i _ => ?_
    --> i : Fin 12;  x✝ : i ∈ univ  ⊢ … = ∑ p ∈ range 120, uAH a (↑i) p * Th a b g (↑i) p
    simp only [mul_right_comm (ss _ _), z, s1]; simp only [ob_h F, hT, mul_sum]; rw [sum_comm]; /-> ⊢ ∑ y ∈ range 120, ∑ x, 1 * t ↑x ↑i * (uAH a (↑i) y * uB b g (↑x) y) = ∑ x ∈ range 120, ∑ i_1, uAH a (↑i) x * (t ↑i_1 ↑i * uB b g (↑i_1) x) -/ sr
  have A2 : ∑ i : Fin 12, ∑ k : Fin 12, ∑ j : Fin 12, ∑ l : Fin 12, ss i k * ss j l * JJ CK (ob (uA a i) * ob (uB b g k)) (ob (uA a j) * ob (uB b g l)) * (t k i*t l j - t k j*t l i) = ∑ i ∈ range 12, ∑ j ∈ range 12, (X i j i j - ss i j * X i j j i) := by
    rw [sum_range]; refine sum_congr rfl fun i _ => ?_
    --> i : Fin 12;  x✝ : i ∈ univ  ⊢ … = ∑ j ∈ range 12, (X (↑i) j (↑i) j - ss (↑i) j * X (↑i) j j ↑i)
    rw [sum_range, sum_comm]; refine sum_congr rfl fun j _ => ?_
    --> j : Fin 12;  x✝ : j ∈ univ
    --> ⊢ ∑ x, ∑ l, ss ↑i ↑x * ss ↑j ↑l * JJ CK (ob (uA a ↑i) * ob (uB b g ↑x)) (ob (uA a ↑j) * ob (uB b g ↑l)) * (t ↑x ↑i * t ↑l ↑j - t ↑x ↑j * t ↑l ↑i) = X ↑i ↑j ↑i ↑j - ss ↑i ↑j * X ↑i ↑j ↑j ↑i
    simp only [X, e]
    --> ⊢ … = (JJ CK (fun x => ∑ k, t ↑k ↑i * (ob (uA a ↑i) * ob (uB b g ↑k)) x) fun x => ∑ k, t ↑k ↑j * (ob (uA a ↑j) * ob (uB b g ↑k)) x) - ss ↑i ↑j * JJ CK (fun x => ∑ k, t ↑k ↑j * (ob (uA a ↑i) * ob (uB b g ↑k)) x) fun x => ∑ k, t ↑k ↑i * (ob (uA a ↑j) * ob (uB b g ↑k)) x
    rw [JJ_sum wck _ _ _ _ (fun _ => r _ _) (fun _ => r _ _), JJ_sum wck _ _ _ _ (fun _ => r _ _) (fun _ => r _ _)]
    --> ⊢ … = ∑ i_1, t ↑i_1 ↑i * ∑ j_1, t ↑j_1 ↑j * JJ CK (ob (uA a ↑i) * ob (uB b g ↑i_1)) (ob (uA a ↑j) * ob (uB b g ↑j_1)) - ss ↑i ↑j * ∑ i_1, t ↑i_1 ↑j * ∑ j_1, t ↑j_1 ↑i * JJ CK (ob (uA a ↑i) * ob (uB b g ↑i_1)) (ob (uA a ↑j) * ob (uB b g ↑j_1))
    simp only [mul_sum, ← sum_sub_distrib]
    --> ⊢ … = ∑ x, ∑ x_1, (t ↑x ↑i * (t ↑x_1 ↑j * JJ CK (ob (uA a ↑i) * ob (uB b g ↑x)) (ob (uA a ↑j) * ob (uB b g ↑x_1))) - ss ↑i ↑j * (t ↑x ↑j * (t ↑x_1 ↑i * JJ CK (ob (uA a ↑i) * ob (uB b g ↑x)) (ob (uA a ↑j) * ob (uB b g ↑x_1)))))
    refine sum_congr rfl fun k _ => sum_congr rfl fun l _ => ?_
    --> k : Fin 12;  x✝¹ : k ∈ univ;  l : Fin 12;  x✝ : l ∈ univ
    --> ⊢ ss ↑i ↑k * ss ↑j ↑l * JJ CK (ob (uA a ↑i) * ob (uB b g ↑k)) (ob (uA a ↑j) * ob (uB b g ↑l)) * (t ↑k ↑i * t ↑l ↑j - t ↑k ↑j * t ↑l ↑i) = t ↑k ↑i * (t ↑l ↑j * JJ CK (ob (uA a ↑i) * ob (uB b g ↑k)) (ob (uA a ↑j) * ob (uB b g ↑l))) - ss ↑i ↑j * (t ↑k ↑j * (t ↑l ↑i * JJ CK (ob (uA a ↑i) * ob (uB b g ↑k)) (ob (uA a ↑j) * ob (uB b g ↑l))))
    generalize JJ _ _ _ = J
    --> J : ℝ  ⊢ ss ↑i ↑k * ss ↑j ↑l * J * … = t ↑k ↑i * (t ↑l ↑j * J) - ss ↑i ↑j * (t ↑k ↑j * (t ↑l ↑i * J))
    trans J * ((ss i k*t k i)*(ss j l*t l j) - (ss i k*t k j)*(ss j l*t l i)); /-> ⊢ … = J * (ss ↑i ↑k * t ↑k ↑i * (ss ↑j ↑l * t ↑l ↑j) - ss ↑i ↑k * t ↑k ↑j * (ss ↑j ↑l * t ↑l ↑i)) -/ ring
    --> ⊢ J * (ss ↑i ↑k * t ↑k ↑i * (ss ↑j ↑l * t ↑l ↑j) - ss ↑i ↑k * t ↑k ↑j * (ss ↑j ↑l * t ↑l ↑i)) = …
    rw [z i i k, z j j l, z i j k, z j i l, s1, s1, ss_comm j i]; unfold ss; /-> ⊢ J * (1 * t ↑k ↑i * (1 * t ↑l ↑j) - (if ↑i / 6 = ↑j / 6 then 1 else 0) * t ↑k ↑j * ((if ↑i / 6 = ↑j / 6 then 1 else 0) * t ↑l ↑i)) = t ↑k ↑i * (t ↑l ↑j * J) - (if ↑i / 6 = ↑j / 6 then 1 else 0) * (t ↑k ↑j * (t ↑l ↑i * J)) -/ split_ifs <;> ring
  rw [A1, A2, tri 12 _ fun i j => by rw [Xs i j, Xs i j, ss_comm]]
  have A3 : ∑ i ∈ range 12, ∑ j ∈ range i, ∑ p ∈ range 120, Th a b g i p * ∑ q ∈ range 120, Th a b g j q * (G1 a i j p q - ss i j * G1 a i j q p) = ∑ i ∈ range 12, ∑ j ∈ range i, (X i j i j - ss i j * X i j j i) := by
    refine sc fun i _ => sc fun j hj => ?_
    --> i : ℕ;  x✝ : i < 12;  j : ℕ;  hj : j < i  ⊢ … = X i j i j - ss i j * X i j j i
    simp only [X, ob_g F M, G1, if_pos hj, mul_sub, sum_sub_distrib, mul_sum]; congr 1; rw [sum_comm]; /-> ⊢ ∑ y ∈ range 120, ∑ x ∈ range 120, Th a b g i x * (Th a b g j y * (ss i j * G0 a i j y x)) = ∑ x ∈ range 120, ∑ i_1 ∈ range 120, ss i j * (Th a b g j x * (Th a b g i i_1 * G0 a i j x i_1)) -/ sr
  rw [A3]; simp only [s1, one_mul, sub_self, zero_add, ← mul_sum]; /-> ⊢ pv (uov a b g) 12 * (∑ i ∈ range 12, ∑ p ∈ range 120, uAH a i p * Th a b g i p + (2 * ∑ i ∈ range 12, ∑ j ∈ range i, (X i j i j - ss i j * X i j j i)) / 2) - uE * (pv (uov a b g) 12 * (1 + 0 + 0 / 2)) = pv (uov a b g) 12 * (∑ i ∈ range 12, ∑ p ∈ range 120, uAH a i p * Th a b g i p + ∑ i ∈ range 12, ∑ j ∈ range i, (X i j i j - ss i j * X i j j i) - uE) -/ ring
variable {g : ℕ} (hg : g < 96)
section
include hg
lemma pmv (k : Fin 3) : (Fin.ofNat 3 (upm g k)).val = upm g k := Nat.mod_eq_of_lt (F.2.1 g hg k k.2).1
lemma flv (k : Fin 12) : (FL g k).val = ufl g k := Nat.mod_eq_of_lt (F.2.2.1 g hg k k.2).1
lemma pmb : Function.Bijective fun k : Fin 3 => Fin.ofNat 3 (upm g k) :=
  Finite.injective_iff_bijective.1 fun k l h => Fin.ext <| ((F.2.1 g hg k k.2).2.2 l l.2).resolve_left (not_not.2 (by simpa only [pmv F hg] using congrArg Fin.val h))
lemma fli : Function.Involutive (FL g) := fun i => Fin.ext (by simpa only [flv F hg] using (F.2.2.1 g hg i i.2).2.1)
lemma RRn (y) : ‖RR g y‖^2 = ‖y‖^2 := by
  simp only [nsq]; refine Fintype.sum_bijective _ (pmb F hg) _ _ fun k => ?_
  --> k : Fin 3  ⊢ (RR g y).ofLp k ^ 2 = y.ofLp (Fin.ofNat 3 (upm g ↑k)) ^ 2
  simp only [RR, mul_pow, (F.2.1 g hg k k.2).2.1, one_mul]
lemma DL (b x) : DD (uB b g) x = DD (uA b) (LL g x) := by
  have H (i y) : ob (uB b g i) y = ob (uA b (ufl g i)) (RR g y) := by
    simp only [ob, orb, uB, sum_mul]; rw [sum_comm]; refine sc fun p hp => ?_
    --> p : ℕ;  hp : p < 120
    --> ⊢ ∑ x ∈ range 120, (if ugi g p = x then uA b (ufl g i) p * ∏ k ∈ range 3, usg g k ^ ex p k else 0) * mo (ua / 2) x y = uA b (ufl g i) p * mo (ua / 2) p (RR g y)
    obtain ⟨h1, h2⟩ := F.2.2.2.2.1 g hg p hp
    --> h1 : ugi g p < 120;  h2 : ∀ k < 3, ex (ugi g p) (upm g k) = ex p k
    simp only [ite_mul, zero_mul, sum_ite_eq, mem_range, h1, if_true, mo, gto, sub_zero, RRn F hg, PiLp.zero_apply, prod_range, mul_assoc]
    --> ⊢ uA b (ufl g i) p * ((∏ i, usg g ↑i ^ ex p ↑i) * ((∏ x, y.ofLp x ^ EX (ugi g p) x) * Real.exp (-(ua / 2) * ‖y‖ ^ 2))) = uA b (ufl g i) p * ((∏ x, (RR g y).ofLp x ^ EX p x) * Real.exp (-(ua / 2) * ‖y‖ ^ 2))
    congr 1; rw [← mul_assoc]; congr 1
    --> ⊢ (∏ i, usg g ↑i ^ ex p ↑i) * ∏ x, y.ofLp x ^ EX (ugi g p) x = ∏ x, (RR g y).ofLp x ^ EX p x
    rw [← (pmb F hg).prod_comp fun k => y k ^ EX (ugi g p) k, ← prod_mul_distrib]
    --> ⊢ ∏ x, usg g ↑x ^ ex p ↑x * y.ofLp (Fin.ofNat 3 (upm g ↑x)) ^ EX (ugi g p) (Fin.ofNat 3 (upm g ↑x)) = ∏ x, (RR g y).ofLp x ^ EX p x
    refine prod_congr rfl fun k _ => ?_
    --> k : Fin 3;  x✝ : k ∈ univ
    --> ⊢ usg g ↑k ^ ex p ↑k * y.ofLp (Fin.ofNat 3 (upm g ↑k)) ^ EX (ugi g p) (Fin.ofNat 3 (upm g ↑k)) = (RR g y).ofLp k ^ EX p k
    simp only [EX, pmv F hg, h2 k k.2, RR, mul_pow]
  unfold DD slater; congr 1
  --> ⊢ (Matrix.of fun i k => sameSpin 6 i k * (fun i => ob (uB b g ↑i)) k (x i)).det = (Matrix.of fun i k => sameSpin 6 i k * (fun i => ob (uA b ↑i)) k (LL g x i)).det
  refine .trans ?_ (Matrix.det_submatrix_equiv_self (fli F hg).toPerm _)
  --> ⊢ … = (….submatrix ⇑(Function.Involutive.toPerm (FL g) ⋯) ⇑(Function.Involutive.toPerm (FL g) ⋯)).det
  congr 1; ext i k
  --> i k : Fin 12  ⊢ Matrix.of (fun i k => …) i k = … (⇑…) (⇑…) i k
  simp only [Matrix.of_apply, Matrix.submatrix_apply, Function.Involutive.coe_toPerm, LL, fli F hg i, H, ss_eq, flv F hg, (F.2.2.1 g hg i i.2).2.2 k k.2]
lemma PL (b x) : PP b (LL g x) = PP b x := by
  have H := F.2.2.2.1 g hg
  --> H : ∀ g_1 < 96, umu g g_1 < 96 ∧ (∀ f < 96, umu g g_1 ≠ umu g f ∨ g_1 = f) ∧ (∀ i < 12, ufl (umu g g_1) i = ufl g (ufl g_1 i)) ∧ ∀ k < 3, upm (umu g g_1) k = upm g (upm g_1 k) ∧ usg (umu g g_1) k = usg g_1 k * usg g (upm g_1 k)
  simp only [PP, sum_range]
  --> ⊢ ∑ i, 1 * DD (uB b ↑i) (LL g x) = ∑ i, 1 * DD (uB b ↑i) x
  refine Fintype.sum_bijective (fun f : Fin 96 => (⟨umu g f, (H f f.2).1⟩ : Fin 96)) (Finite.injective_iff_bijective.1 fun k l h => Fin.ext <| ((H k k.2).2.1 l l.2).resolve_left (not_not.2 (congrArg Fin.val h))) _ _ fun f => ?_
  --> f : Fin 96  ⊢ 1 * DD (uB b ↑f) (LL g x) = 1 * DD (uB b ↑⟨umu g ↑f, ⋯⟩) x
  obtain ⟨h1, -, h2, h3⟩ := H f f.2
  --> h1 : umu g ↑f < 96;  left✝ : ∀ f_1 < 96, umu g ↑f ≠ umu g f_1 ∨ ↑f = f_1
  --> h2 : ∀ i < 12, ufl (umu g ↑f) i = ufl g (ufl (↑f) i)
  --> h3 : ∀ k < 3, upm (umu g ↑f) k = upm g (upm (↑f) k) ∧ usg (umu g ↑f) k = usg (↑f) k * usg g (upm (↑f) k)
  rw [DL F f.2, DL F h1]; congr 2; ext i k
  --> i : Fin 12;  k : Fin 3  ⊢ (LL (↑f) (LL g x) i).ofLp k = (LL (umu g ↑f) x i).ofLp k
  have : FL (umu g f) i = FL g (FL f i) := Fin.ext (by rw [flv F h1, flv F hg, flv F f.2, h2 i i.2])
  simp only [LL, RR, this, pmv F f.2, h3 k k.2, mul_assoc]
lemma BL (a b) : BB (DD (uB a g)) (PP b) = BB (DD (uA a)) (PP b) := by
  let Q : Space →ₗᵢ[ℝ] Space := ⟨⟨⟨RR g, fun x y => by ext; simp [RR, mul_add]⟩, fun c x => by ext; simp [RR, mul_left_comm]⟩, fun y => (sq_eq_sq₀ (norm_nonneg _) (norm_nonneg _)).1 (RRn F hg y)⟩
  have H (ψ : Config 12 → ℝ) : BB (fun x => ψ (LL g x)) (fun x => ψ (LL g x)) = BB ψ ψ := BB_inv (Q.toLinearIsometryEquiv rfl) (fli F hg).toPerm ψ
  have h1 := H (DD (uA a))
  --> h1 : (BB (fun x => DD (uA a) (LL g x)) fun x => DD (uA a) (LL g x)) = BB (DD (uA a)) (DD (uA a))
  have h2 := H fun x => DD (uA a) x + PP b x
  --> h2 : (BB (fun x => DD (uA a) (LL g x) + PP b (LL g x)) fun x => DD (uA a) (LL g x) + PP b (LL g x)) = BB (fun x => DD (uA a) x + PP b x) fun x => DD (uA a) x + PP b x
  simp only [← DL F hg, PL F hg] at h1 h2
  --> h1 : (BB (fun x => DD (uB a g) x) fun x => DD (uB a g) x) = BB (DD (uA a)) (DD (uA a))
  --> h2 : (BB (fun x => DD (uB a g) x + PP b x) fun x => DD (uB a g) x + PP b x) = …
  rw [BB_pol (tDD F _) (tPP F _), BB_pol (tDD F _) (tPP F _)] at h2
  --> h2 : BB (DD (uB a g)) (DD (uB a g)) + BB (PP b) (PP b) + 2 * BB (DD (uB a g)) (PP b) = BB (DD (uA a)) (DD (uA a)) + BB (PP b) (PP b) + 2 * BB (DD (uA a)) (PP b)
  linarith
end
theorem upper (M : Mom.Facts) : quantity < uE := by
  have t := tPP F
  --> t : ∀ (a : ℕ), Trial (PP a)
  have T : Trial fun x => ∑ a ∈ range un, uc a * PP a x := by fun_prop
  refine reg.groundEnergy_lt ((smoothable_pauli 6).admits T fun i j h1 h2 x => ?_) ?_
  --> i j : Fin 12;  h1 : i ≠ j;  h2 : ↑i < 6 ↔ ↑j < 6;  x : Fin 12 → Space
  --> ⊢ ∑ a ∈ range un, uc a * PP a (x ∘ ⇑(Equiv.swap i j)) = -∑ a ∈ range un, uc a * PP a x
  · simp only [PP, DD, pauli_slater _ i j h1 h2, mul_neg, sum_neg_distrib]
  --> ⊢ (SY.energy fun x => ∑ a ∈ range un, uc a * PP a x) < uE * ∫ (x : Config 12), (∑ a ∈ range un, uc a * PP a x) ^ 2
  have H (a b) (ha : a < un) (hb : b < a+1) : BB (PP a) (PP b) = 96 * ∑ g ∈ range 96, EL a b g := by
    refine (BB_sum _ _ _ _ (fun _ => tDD F _) (t b)).trans ?_
    --> ⊢ ∑ i ∈ range 96, 1 * BB (DD (uB a i)) (PP b) = 96 * ∑ g ∈ range 96, EL a b g
    rw [sc fun g hg => by rw [BL F hg], sum_const, card_range, nsmul_eq_mul, one_mul, BB_comm]; congr 1
    --> ⊢ BB (PP b) (DD (uA a)) = ∑ g ∈ range 96, EL a b g
    refine (BB_sum _ _ _ _ (fun _ => tDD F _) (tDD F _)).trans (sc fun g hg => ?_)
    --> g : ℕ;  hg : g < 96  ⊢ 1 * BB (DD (uB b g)) (DD (uA a)) = EL a b g
    rw [one_mul, BB_comm, EL_eq F M _ _ _ (F.2.2.2.2.2.1 a ha b hb g hg)]
  rw [← sub_neg, ← BB_self, BB_sum _ _ _ _ t T]
  --> ⊢ (∑ i ∈ range un, uc i * BB (PP i) fun x => ∑ a ∈ range un, uc a * PP a x) < 0
  refine lt_of_eq_of_lt ?_ (mul_neg_of_pos_of_neg (a := 96) (by norm_num) F.2.2.2.2.2.2.1)
  --> ⊢ (∑ i ∈ range un, uc i * BB (PP i) fun x => ∑ a ∈ range un, uc a * PP a x) = 96 * ∑ a ∈ range un, urow a
  trans ∑ a ∈ range un, ∑ b ∈ range un, uc a * uc b * BB (PP a) (PP b)
  --> ⊢ … = ∑ a ∈ range un, ∑ b ∈ range un, uc a * uc b * BB (PP a) (PP b)
  · refine sc fun a _ => ?_
    --> a : ℕ;  x✝ : a < un
    --> ⊢ (uc a * BB (PP a) fun x => ∑ a ∈ range un, uc a * PP a x) = ∑ b ∈ range un, uc a * uc b * BB (PP a) (PP b)
    rw [BB_comm, BB_sum _ _ _ _ t (t a)]; simp only [mul_sum, BB_comm _ (PP a)]; /-> ⊢ ∑ i ∈ range un, uc a * (uc i * BB (PP a) (PP i)) = ∑ b ∈ range un, uc a * uc b * BB (PP a) (PP b) -/ sr
  --> ⊢ ∑ a ∈ range un, ∑ b ∈ range un, uc a * uc b * BB (PP a) (PP b) = 96 * ∑ a ∈ range un, urow a
  rw [tri _ _ fun a b => by rw [BB_comm]; ring, mul_sum]
  --> ⊢ ∑ i ∈ range un, (uc i * uc i * BB (PP i) (PP i) + 2 * ∑ j ∈ range i, uc i * uc j * BB (PP i) (PP j)) = ∑ i ∈ range un, 96 * urow i
  refine sc fun a ha => ?_
  --> a : ℕ;  ha : a < un
  --> ⊢ uc a * uc a * BB (PP a) (PP a) + 2 * ∑ j ∈ range a, uc a * uc j * BB (PP a) (PP j) = 96 * urow a
  rw [urow_eq, H a a ha (by omega), sc (n := a) fun b hb => by rw [H a b ha (by omega), mul_left_comm], ← mul_sum]; /-> ⊢ uc a * uc a * (96 * ∑ g ∈ range 96, EL a a g) + 2 * (96 * ∑ i ∈ range a, uc a * uc i * ∑ g ∈ range 96, EL a i g) = 96 * (uc a * uc a * ∑ g ∈ range 96, EL a a g + 2 * ∑ b ∈ range a, uc a * uc b * ∑ g ∈ range 96, EL a b g) -/ ring
end W
end
end

-- Module Main
def Main.Facts : Prop :=
  (((4.055526 : ℝ) ≤ (Numerics.«lE»)) ∧ ((Numerics.«uE») ≤ (4.107789 : ℝ))) ∧
  True
theorem Facts.Mom (h : _root_.Facts) : Mom.Facts :=
  ⟨h.1, trivial⟩
theorem Facts.Ang (h : _root_.Facts) : Ang.Facts := …  -- left out, as it's much like another proof
theorem Facts.Itg (h : _root_.Facts) : Itg.Facts :=
  ⟨h.2.2.2.2.2.2.2.2.2.2.2.2.1, h.2.2.2.2.2.2.2.2.2.2.2.2.2.1, h.2.2.2.2.2.2.2.2.2.2.2.2.2.2.1, h.2.2.2.2.2.2.2.2.2.2.2.2.2.2.2.1, h.2.2.2.2.2.2.2.2.2.2.2.2.2.2.2.2.1, h.2.2.2.2.2.2.2.2.2.2.2.2.2.2.2.2.2.1, h.2.2.2.2.2.2.2.2.2.2.2.2.2.2.2.2.2.2.1, h.2.2.2.2.2.2.2.2.2.2.2.2.2.2.2.2.2.2.2.1, h.2.2.2.2.2.2.2.2.2.2.2.2.2.2.2.2.2.2.2.2.1, h.2.2.2.2.2.2.2.2.2.2.2.2.2.2.2.2.2.2.2.2.2.1, h.2.2.2.2.2.2.2.2.2.2.2.2.2.2.2.2.2.2.2.2.2.2.1, h.2.2.2.2.2.2.2.2.2.2.2.2.2.2.2.2.2.2.2.2.2.2.2.1, h.2.2.2.2.2.2.2.2.2.2.2.2.2.2.2.2.2.2.2.2.2.2.2.2.1, trivial⟩
theorem Facts.Low (h : _root_.Facts) : Low.Facts :=
  ⟨h.2.2.2.2.2.2.2.2.2.2.2.2.2.2.2.2.2.2.2.2.2.2.2.2.2.1, h.2.2.2.2.2.2.2.2.2.2.2.2.2.2.2.2.2.2.2.2.2.2.2.2.2.2.1, h.2.2.2.2.2.2.2.2.2.2.2.2.2.2.2.2.2.2.2.2.2.2.2.2.2.2.2.1, h.2.2.2.2.2.2.2.2.2.2.2.2.2.2.2.2.2.2.2.2.2.2.2.2.2.2.2.2.1, h.2.2.2.2.2.2.2.2.2.2.2.2.2.2.2.2.2.2.2.2.2.2.2.2.2.2.2.2.2.1, h.2.2.2.2.2.2.2.2.2.2.2.2.2.2.2.2.2.2.2.2.2.2.2.2.2.2.2.2.2.2.1, h.2.2.2.2.2.2.2.2.2.2.2.2.2.2.2.2.2.2.2.2.2.2.2.2.2.2.2.2.2.2.2.1, h.2.2.2.2.2.2.2.2.2.2.2.2.2.2.2.2.2.2.2.2.2.2.2.2.2.2.2.2.2.2.2.2.1, trivial⟩
theorem Facts.Up (h : _root_.Facts) : Up.Facts := …  -- left out, as it's much like another proof
theorem Facts.Main (h : _root_.Facts) : Main.Facts :=
  ⟨h.2.2.2.2.2.2.2.2.2.2.2.2.2.2.2.2.2.2.2.2.2.2.2.2.2.2.2.2.2.2.2.2.2.2.2.2.2.2.2.2.1, trivial⟩
section
theorem main : Facts → Claim (4.055526) ∧ ¬Claim (4.107789) := fun h =>
  ⟨le_trans h.Main.1.1 (W.lower h.Low h.Ang h.Itg h.Mom), not_le.2 ((W.upper h.Up h.Mom).trans_le h.Main.1.2)⟩
end
```
